# The least charge that binds two electrons: bounds proved in Lean

## Problem

I want a rigorous lower bound on the critical nuclear charge of a two-electron atom, below which the second electron isn't bound. A proton binds two electrons, but only just. So I want one proof that, for every real charge Z with 0 < Z ≤ bound, no state of two electrons has an energy below −Z²/2, that of the one-electron ion. The Hamiltonian is the nonrelativistic Coulomb one, with a fixed point nucleus, in atomic units. The known value, from published variational calculations that I have checked with my own, is 0.9110282241.

## Result

The exact value is 0.911028224077255711518281176666474377542345555403201026677390854064640566255345… The proved lower and upper bounds agree to 152 decimal places. The bounds differ by 2.2e-153 of the upper one. The known value quoted above is only approximate.

## The claim in Lean 4

```lean
import Mathlib

open MeasureTheory

abbrev Space := EuclideanSpace ℝ (Fin 3)

/-- The Coulomb energy of electrons at `x`, among nuclei given as (charge, position). -/
noncomputable def potential {N : ℕ} (nuclei : List (ℝ × Space)) (x : Fin N → Space) : ℝ :=
  ∑ i, ((∑ j ∈ Finset.Iio i, 1 / ‖x i - x j‖) - (nuclei.map fun n => n.1 / ‖x i - n.2‖).sum)

noncomputable def kinetic {N : ℕ} (ψ : (Fin N → Space) → ℝ) (x : Fin N → Space) : ℝ :=
  ∑ i, ∑ k, fderiv ℝ ψ x (Pi.single i (EuclideanSpace.single k 1)) ^ 2 / 2

/-- Every state of `N` electrons, of which the first `up` have spin up, has energy at least `E`. -/
def EnergyAtLeast (N up : ℕ) (nuclei : List (ℝ × Space)) (E : ℝ) : Prop :=
  ∀ ψ : (Fin N → Space) → ℝ, ContDiff ℝ (⊤ : ℕ∞) ψ → HasCompactSupport ψ →
    (∀ i j : Fin N, i ≠ j → (i.val < up ↔ j.val < up) → ∀ x, ψ (x ∘ Equiv.swap i j) = -ψ x) →
    E * ∫ x, ψ x ^ 2 ≤ ∫ x, (kinetic ψ x + potential nuclei x * ψ x ^ 2)

/-- Around a nucleus of any charge up to `bound`, two electrons have no lower an energy than one. -/
def Claim (bound : ℝ) : Prop :=
  ∀ Z : ℝ, 0 < Z → Z ≤ bound → EnergyAtLeast 2 1 [(Z, !₂[0, 0, 0])] (-Z ^ 2 / 2)
```

## Numerical facts

These assertions were checked in ball arithmetic. The proof assumes them, as the proposition `Facts` about exact real numbers, with their definitions in the namespace `Numerics`. A body of `...` stands for an array in the certificate.

```python
# The energy and the squared residual of a trial function for two electrons at the threshold.
#
# With s = r1 + r2, p = 2 min(r1, r2) / s, z = 1 - r12 / s and y = z / p, the trial function is
#     the sum over k, b and a of  coef(k, b, a) exp(-rate(k) s) p^a z^b.
bits = 2720
coupling = 1.097660833738559817970884…(157 characters)
K = 1384
LB = 117
NB = 897
total = 4596127

def rate(k: Nat) -> Real: ...

# For each k, the polynomials have terms p^i y^b with b <= i < top(k, b). Tables hold them at offset(k, b) + i.
def topData(k: Nat, b: Nat) -> Nat: ...
def offset(k: Nat, b: Nat) -> Nat: ...
def kOf(t: Nat) -> Nat: ...
def bOf(t: Nat) -> Nat: ...

def top(k: Nat, b: Nat) -> Nat:
    return topData(k, b) if b < LB else 0

def iOf(t: Nat) -> Nat:
    return t - offset(kOf(t), bOf(t))

assert all(0 < rate(k) for k in range(K))
assert all(top(k, b + 1) <= top(k, b) and top(k + 1, b) <= top(k, b) and top(k, b) <= NB for k in range(K) for b in range(LB))
assert all(kOf(offset(k, b) + (b + a)) == k and bOf(offset(k, b) + (b + a)) == b for k in range(K) for b in range(LB) for a in range(top(k, b) - b))

# This is x. In ball arithmetic it drops digits that don't matter, which makes later products cheaper.
huge = real(2) ** 2104

def short(x: Real) -> Real:
    return x + huge - huge

@table(NB)
def central(i: Nat) -> Real:
    return 1 if i == 0 else central(i - 1) * (4 * i + 2) / (i + 1)

# This is 2 i + 1 choose i - n.
@table(NB, NB)
def binom(n: Nat, i: Nat) -> Real:
    return central(i) if n == 0 else binom(n - 1, i) * (real(i) - (n - 1)) / (i + n + 1)

# Unpacking the trial function. The proof uses nothing about this part: any numbers raw(t) would do.
def length(t: Nat) -> Nat: ...
def byte(t: Nat) -> Nat: ...
def count(l: Nat, n: Nat) -> Nat: ...
def rank(l: Nat, n: Nat) -> Nat: ...
def rowStart(l: Nat, n: Nat) -> Nat: ...
def rowScale(l: Nat, n: Nat) -> Real: ...
def group(n: Nat) -> Nat: ...
def vectorStart(g: Nat, r: Nat) -> Nat: ...
def vectorScale(g: Nat, r: Nat) -> Real: ...
def columnScale(g: Nat, k: Nat) -> Real: ...

@table(2350636)
def position(t: Nat) -> Nat:
    return 0 if t == 0 else position(t - 1) + length(t - 1)

@table(2350636)
def integer(t: Nat) -> Real:
    return sum((real(byte(position(t) + j)) - 128) * real(256) ** j for j in range(length(t)))

@table(8, K, 323)
def vector(g: Nat, k: Nat, r: Nat) -> Real:
    return integer(vectorStart(g, r) + k) * vectorScale(g, r) * columnScale(g, k) if vectorStart(g, r) + k < vectorStart(g, r + 1) else 0

def degree(k: Nat, l: Nat) -> Nat:
    return top(k, l + 1) - 3

# The coefficients in a well-conditioned basis, from their low-rank factors.
@table(total)
def packed(t: Nat) -> Real:
    k = kOf(t)
    l = bOf(t)
    n = iOf(t)
    return rowScale(l, n) * sum(integer(rowStart(l, n) + r) * vector(group(n), k, r) for r in range(rank(l, n))) if n < degree(k, l) else 0

@table(NB, NB)
def jacobi(n: Nat, i: Nat) -> Real:
    return 0 if n < i else 1 if n == i or n == 0 else -jacobi(n - 1, i) * (n + i + 1) / (n - i)

@table(NB, NB)
def bubble(i: Nat, n: Nat) -> Real:
    return (2 * n - 1) * jacobi(n, i) - 4 * n * jacobi(n - 1, i) + (2 * n + 1) * jacobi(n - 2, i)

@table(total)
def powersOfP(t: Nat) -> Real:
    k = kOf(t)
    l = bOf(t)
    i = iOf(t)
    first = max(i, l + 2)
    slope = (2 * l + 1) * sum(packed(offset(k, b) + b) if l < b and b < degree(k, b) else 0 for b in range(LB if i < first else 0))
    return (packed(t) - slope if i == l else slope) + binom(l, i) * sum(bubble(i, first + m) * packed(offset(k, l) + first + m) for m in range(degree(k, l) - first))

@table(LB, LB)
def legendre(b: Nat, l: Nat) -> Real:
    return (-1) ** (l + b) * choose(l, b) * choose(l + b, b)

@table(total)
def powers(t: Nat) -> Real:
    k = kOf(t)
    b = bOf(t)
    i = iOf(t)
    rows = sum(1 if l <= i and i < degree(k, l) else 0 for l in range(LB))
    return sum(legendre(b, b + m) * powersOfP(offset(k, b + m) + i) for m in range(rows - b))

@table(K)
def coarse(k: Nat) -> Real:
    return huge / (1 / huge + sum(abs(powers(offset(k, b) + b + a)) for b in range(LB) for a in range(top(k, b) - b)))

# Radial function k is a nearly orthonormal combination of the exponentials j <= k.
@table(K, K)
def mixing(j: Nat, k: Nat) -> Real:
    return (0 if k < j else rate(j) ** 2 * prod((rate(j) + rate(i)) / (rate(j) - rate(i)) for i in range(j)) if k == j or k == 0
            else mixing(j, k - 1) * (rate(j) + rate(k - 1)) / (rate(j) - rate(k)))

@table(K, K)
def shortMixing(j: Nat, k: Nat) -> Real:
    return mixing(j, k) + coarse(k) - coarse(k)

@table(total)
def raw(t: Nat) -> Real:
    k = kOf(t)
    b = bOf(t)
    i = iOf(t)
    return short(sum(shortMixing(k, k + m) * powers(offset(k + m, b) + i) for m in range(count(b, i) - k)))

# The coefficients with a = 1 are fixed by smoothness where r1 = r2, that is, at p = 1.
@table(K, LB)
def linear(k: Nat, b: Nat) -> Real:
    return -sum(real(a) * raw(offset(k, b) + (b + a)) if a != 1 and b + a + 3 < top(k, b + 1) else 0 for a in range(NB))

def coef(k: Nat, b: Nat, a: Nat) -> Real:
    return (linear(k, b) if a == 1 else raw(offset(k, b) + (b + a))) if b + a + 3 < top(k, b + 1) else 0

def rising(a: Nat, m: Nat) -> Nat:
    return prod(a + 1 + t for t in range(m))

# The coefficient of p^a z^b in p^u z^v (d/dp)^m (d/dz)^n of the kth polynomial.
def term(k: Nat, u: Nat, v: Nat, m: Nat, n: Nat, b: Nat, a: Nat) -> Real:
    return real(rising(a - u, m) * rising(b - v, n)) * coef(k, b - v + n, a - u + m) if u <= a and v <= b else 0

# The residual is exp(-rate s) (Q0 + s Q1 + s^2 Q2) s / (4 r1 r2 r12), and Q3 is p times the polynomial.
def part01(k: Nat, b: Nat, a: Nat) -> Real:
    return (-4 * term(k, 0, 0, 0, 1, b, a) + 12 * term(k, 0, 1, 0, 1, b, a) + -6 * term(k, 0, 2, 0, 1, b, a)
            + 4 * term(k, 1, 0, 0, 1, b, a) + -8 * term(k, 1, 1, 0, 1, b, a) + 4 * term(k, 1, 2, 0, 1, b, a)
            + -2 * term(k, 2, 0, 0, 1, b, a) + 4 * term(k, 2, 1, 0, 1, b, a) + -2 * term(k, 2, 2, 0, 1, b, a))

def part02(k: Nat, b: Nat, a: Nat) -> Real:
    return (-4 * term(k, 0, 1, 0, 2, b, a) + 6 * term(k, 0, 2, 0, 2, b, a) + -2 * term(k, 0, 3, 0, 2, b, a)
            + 4 * term(k, 1, 1, 0, 2, b, a) + -6 * term(k, 1, 2, 0, 2, b, a) + 2 * term(k, 1, 3, 0, 2, b, a)
            + -2 * term(k, 2, 1, 0, 2, b, a) + 3 * term(k, 2, 2, 0, 2, b, a) + -1 * term(k, 2, 3, 0, 2, b, a))

def part10(k: Nat, b: Nat, a: Nat) -> Real:
    return (-8 * term(k, 0, 0, 1, 0, b, a) + 8 * term(k, 0, 1, 1, 0, b, a) + 12 * term(k, 1, 0, 1, 0, b, a)
            + -12 * term(k, 1, 1, 1, 0, b, a) + -6 * term(k, 2, 0, 1, 0, b, a) + 6 * term(k, 2, 1, 1, 0, b, a)
            + 2 * term(k, 3, 0, 1, 0, b, a) + -2 * term(k, 3, 1, 1, 0, b, a))

def part11(k: Nat, b: Nat, a: Nat) -> Real:
    return (-8 * term(k, 0, 1, 1, 1, b, a) + 4 * term(k, 0, 2, 1, 1, b, a) + 16 * term(k, 1, 1, 1, 1, b, a)
            + -8 * term(k, 1, 2, 1, 1, b, a) + -12 * term(k, 2, 1, 1, 1, b, a) + 6 * term(k, 2, 2, 1, 1, b, a)
            + 4 * term(k, 3, 1, 1, 1, b, a) + -2 * term(k, 3, 2, 1, 1, b, a))

def part20(k: Nat, b: Nat, a: Nat) -> Real:
    return (-4 * term(k, 1, 0, 2, 0, b, a) + 4 * term(k, 1, 1, 2, 0, b, a) + 6 * term(k, 2, 0, 2, 0, b, a)
            + -6 * term(k, 2, 1, 2, 0, b, a) + -4 * term(k, 3, 0, 2, 0, b, a) + 4 * term(k, 3, 1, 2, 0, b, a)
            + 1 * term(k, 4, 0, 2, 0, b, a) + -1 * term(k, 4, 1, 2, 0, b, a))

def drift(k: Nat, b: Nat, a: Nat) -> Real:
    return (2 * term(k, 0, 1, 0, 1, b, a) + -1 * term(k, 0, 2, 0, 1, b, a) + -4 * term(k, 1, 1, 0, 1, b, a)
            + 2 * term(k, 1, 2, 0, 1, b, a) + 2 * term(k, 2, 1, 0, 1, b, a) + -1 * term(k, 2, 2, 0, 1, b, a)
            + 2 * term(k, 1, 0, 1, 0, b, a) + -2 * term(k, 1, 1, 1, 0, b, a) + -3 * term(k, 2, 0, 1, 0, b, a)
            + 3 * term(k, 2, 1, 1, 0, b, a) + 1 * term(k, 3, 0, 1, 0, b, a) + -1 * term(k, 3, 1, 1, 0, b, a))

def timesV(k: Nat, b: Nat, a: Nat) -> Real:
    return (1 * term(k, 0, 0, 0, 0, b, a) + -1 * term(k, 0, 1, 0, 0, b, a))

def timesW(k: Nat, b: Nat, a: Nat) -> Real:
    return (2 * term(k, 1, 0, 0, 0, b, a) + -1 * term(k, 2, 0, 0, 0, b, a))

def timesVW(k: Nat, b: Nat, a: Nat) -> Real:
    return (2 * term(k, 1, 0, 0, 0, b, a) + -2 * term(k, 1, 1, 0, 0, b, a) + -1 * term(k, 2, 0, 0, 0, b, a)
            + 1 * term(k, 2, 1, 0, 0, b, a))

def Q0(k: Nat, b: Nat, a: Nat) -> Real:
    return part01(k, b, a) + part02(k, b, a) + part10(k, b, a) + part11(k, b, a) + part20(k, b, a)

def Q1(k: Nat, b: Nat, a: Nat) -> Real:
    return 2 * rate(k) * drift(k, b, a) + 4 * (rate(k) - 1) * timesV(k, b, a) + coupling * timesW(k, b, a)

def Q2(k: Nat, b: Nat, a: Nat) -> Real:
    return (1 / 2 - rate(k) ** 2) * timesVW(k, b, a)

def Q3(k: Nat, b: Nat, a: Nat) -> Real:
    return 1 * term(k, 1, 0, 0, 0, b, a)

def Q(j: Nat, k: Nat, b: Nat, a: Nat) -> Real:
    return Q0(k, b, a) if j == 0 else Q1(k, b, a) if j == 1 else Q2(k, b, a) if j == 2 else Q3(k, b, a)

@table(LB, NB)
def blaschke(n: Nat, i: Nat) -> Real:
    return 1 if n == 0 else blaschke(n - 1, i) * (real(i) - (n - 1)) / (i + n)

# The Cholesky factor of the Hilbert matrix is root(n) binom(n, i) weight(i).
@table(NB)
def root(n: Nat) -> Real:
    return sqrt(2 * n + 1)

@table(NB)
def weight(i: Nat) -> Real:
    return 1 / ((i + 1) * central(i))

def weighted(x: Real, i: Nat) -> Real:
    return x * weight(i) + huge * weight(i) - huge * weight(i)

# These tables take the Q's to an orthonormal basis, first in y and then in p.
@table(4, total)
def monomial(j: Nat, t: Nat) -> Real:
    return weighted(Q(j, kOf(t), bOf(t), iOf(t) - bOf(t)), bOf(t))

def termY(j: Nat, k: Nat, l: Nat, i: Nat, b: Nat) -> Real:
    return binom(l, b) * monomial(j, offset(k, b) + i) if l <= b and b <= i and i < top(k, b) else 0

def inY(j: Nat, k: Nat, l: Nat, i: Nat) -> Real:
    return root(l) * sum(termY(j, k, l, i, LB - 1 - b) for b in range(LB)) / blaschke(l, i)

@table(4, total)
def half(j: Nat, t: Nat) -> Real:
    return weighted(inY(j, kOf(t), bOf(t), iOf(t)), iOf(t))

def inP(j: Nat, k: Nat, l: Nat, n: Nat) -> Real:
    return root(n) * sum(binom(n, n + m) * half(j, offset(k, l) + (n + m)) for m in range(top(k, l) - n))

@table(4, total)
def normal(j: Nat, t: Nat) -> Real:
    return short(inP(j, kOf(t), bOf(t), iOf(t)))

# The values of Q0 + s Q1 + s^2 Q2 at s = 1, -1 and 2, with which five inner products do the work of nine.
@table(3, total)
def value(j: Nat, t: Nat) -> Real:
    s = 1 if j == 0 else -1 if j == 1 else 2
    return normal(0, t) + s * (normal(1, t) + s * normal(2, t))

def dot(i: Nat, j: Nat, k: Nat, m: Nat) -> Real:
    return sum(normal(i, offset(k, l) + (l + a)) * normal(j, offset(m, l) + (l + a)) for l in range(LB) for a in range(top(k, l) - l))

def dotValue(j: Nat, k: Nat, m: Nat) -> Real:
    return sum(value(j, offset(k, l) + (l + a)) * value(j, offset(m, l) + (l + a)) for l in range(LB) for a in range(top(k, l) - l))

def radial(n: Nat, k: Nat, m: Nat) -> Real:
    return factorial(n) / (rate(k) + rate(m)) ** (n + 1)

def variancePair(k: Nat, m: Nat) -> Real:
    c0 = dot(0, 0, k, m)
    c4 = dot(2, 2, k, m)
    plus = dotValue(0, k, m)
    odd = (plus - dotValue(1, k, m)) / 2
    c2 = plus - odd - c0 - c4
    c3 = (dotValue(2, k, m) - c0 - 2 * odd - 4 * c2 - 16 * c4) / 6
    return radial(2, k, m) * c0 + radial(3, k, m) * (odd - c3) + radial(4, k, m) * c2 + radial(5, k, m) * c3 + radial(6, k, m) * c4

# These three leave out a common factor of 2 pi^2.
variance = sum(real(1 if m == k else 2) * variancePair(k, m) for k in range(K) for m in range(k + 1))
energy = sum(real(1 if m == k else 2) * sum(radial(3 + j, k, m) * dot(j, 3, k, m) for j in range(3)) for k in range(K) for m in range(k + 1))
repulsion = sum(real(1 if m == k else 2) * (radial(4, k, m) * dot(3, 3, k, m)) for k in range(K) for m in range(k + 1))

assert 40 / 3 * show(variance) <= show(energy) + 99 / 100 * 0.000000000000000000000000…(159 characters) * show(repulsion)
assert energy < 0.000000000000000000000000…(159 characters) * repulsion
```

The certificate's arrays, by value or by size: rate: 1384; topData: 1385 × 117; offset: 1384 × 117; kOf: 4596127; bOf: 4596127; length: 2350636; byte: 18252504; count: 117 × 897; rank: 117 × 897; rowStart: 117 × 897; rowScale: 117 × 897; group: 897; vectorStart: 8 × 324; vectorScale: 8 × 323; columnScale: 8 × 1384.

The calls to `show` printed:

```text
[1.307724398987913659499087e-154 +/- 2.53e-166]
[0.7259736565313954829697428 +/- 1.29e-26]
[3.072397559012777593727019e-158 +/- 2.09e-173]
```

## Proof

Comments that start with `-->` or `/->` are Lean's own output: what is new in the first goal and its hypotheses before the next tactic, apart from very long entries. In them, … is a subterm that hasn't changed since that goal or hypothesis was last shown.

```lean
noncomputable section
open Real Set Filter Topology

/-! ## Spherical coordinates, and a Poincaré inequality on the sphere -/

def sph (r θ φ : ℝ) : Space := !₂[r * cos θ, r * sin θ * cos φ, r * sin θ * sin φ]

def e3 (k : Fin 3) : Space := EuclideanSpace.single k 1

lemma vec3 (a b c : ℝ) : (!₂[a, b, c] : Space) = a • e3 0 + b • e3 1 + c • e3 2 := by
  ext i; fin_cases i <;> simp [e3]

@[fun_prop] lemma continuous_sph {α} [TopologicalSpace α] {a b c : α → ℝ} (ha : Continuous a)
    (hb : Continuous b) (hc : Continuous c) : Continuous fun x => sph (a x) (b x) (c x) := by
  simp only [sph, vec3]; fun_prop

lemma norm_sq3 (x : Space) : ‖x‖ ^ 2 = x 0 ^ 2 + x 1 ^ 2 + x 2 ^ 2 := by
  simp [EuclideanSpace.norm_sq_eq, Fin.sum_univ_three]

lemma norm_sph {r : ℝ} (hr : 0 ≤ r) (θ φ : ℝ) : ‖sph r θ φ‖ = r := by
  rw [← sq_eq_sq₀ (norm_nonneg _) hr, norm_sq3]
  simp [sph]
  linear_combination r ^ 2 * sin_sq_add_cos_sq θ + (r * sin θ) ^ 2 * sin_sq_add_cos_sq φ

lemma lint_polar (f : ℝ × ℝ → ENNReal) (hf : Measurable f) :
    ∫⁻ p, f p = ∫⁻ r in Ioi 0, ∫⁻ φ in Ioo (-π) π, .ofReal r * f (r * cos φ, r * sin φ) := by
  rw [← lintegral_comp_polarCoord_symm, polarCoord_target, Measure.volume_eq_prod,
    ← Measure.prod_restrict, lintegral_prod]
  · rfl
  · simp only [polarCoord_symm_apply, smul_eq_mul]; fun_prop

lemma lint_sph (F : Space → ENNReal) (hF : Measurable F) :
    ∫⁻ x, F x = ∫⁻ r in Ioi 0, ∫⁻ θ in Ioo 0 π, ∫⁻ φ in Ioo (-π) π,
      .ofReal (r ^ 2 * sin θ) * F (sph r θ φ) := …  -- left out, as it's proved elsewhere

/-- The integral over the unit sphere. -/
def sint (G : ℝ → ℝ → ℝ) : ℝ := ∫ w in Icc (-π) π ×ˢ Icc 0 π, sin w.2 * G w.2 w.1

lemma sint_ok {f : ℝ × ℝ → ℝ} (h : Continuous f) : IntegrableOn f (Icc (-π) π ×ˢ Icc 0 π) :=
  h.continuousOn.integrableOn_compact (isCompact_Icc.prod isCompact_Icc)

def sphM : Measure (ℝ × ℝ × ℝ) := (volume.restrict (Ioi 0)).prod (volume.restrict (Icc (-π) π ×ˢ Icc 0 π))

lemma sphM_ae : ∀ᵐ p ∂sphM, 0 < p.1 ∧ 0 ≤ sin p.2.2 := by
  rw [sphM, Measure.prod_restrict]
  --> ⊢ ∀ᵐ (p : ℝ × ℝ × ℝ) ∂(volume.prod volume).restrict (Ioi 0 ×ˢ Icc (-π) π ×ˢ Icc 0 π), 0 < p.1 ∧ 0 ≤ sin p.2.2
  filter_upwards [ae_restrict_mem (by measurability)] with p hp
  --> p : ℝ × ℝ × ℝ;  hp : p ∈ Ioi 0 ×ˢ Icc (-π) π ×ˢ Icc 0 π
  exact ⟨hp.1, sin_nonneg_of_mem_Icc hp.2.2⟩

lemma volume_sph : (volume : Measure Space) =
    (sphM.withDensity fun p => .ofReal (p.1 ^ 2 * sin p.2.2)).map fun p => sph p.1 p.2.2 p.2.1 := by
  have hs : Measurable fun p : ℝ × ℝ × ℝ => sph p.1 p.2.2 p.2.1 := Continuous.measurable (by fun_prop)
  refine Measure.ext_of_lintegral _ fun F hF => ?_
  --> F : Space → ENNReal;  hF : Measurable F  ⊢ ∫⁻ (a : Space), F a = ∫⁻ (a : Space), F a ∂…
  have hm : Measurable fun p : ℝ × ℝ × ℝ => ENNReal.ofReal (p.1 ^ 2 * sin p.2.2) * F (sph p.1 p.2.2 p.2.1) :=
    Measurable.mul (by fun_prop) (hF.comp hs)
  rw [lint_sph F hF, lintegral_map hF hs,
    lintegral_withDensity_eq_lintegral_mul _ (by fun_prop) (by exact hF.comp hs), sphM,
    lintegral_prod _ (by exact hm.aemeasurable)]
  --> ⊢ ∫⁻ (r : ℝ) in Ioi 0, ∫⁻ (θ : ℝ) in Ioo 0 π, ∫⁻ (φ : ℝ) in Ioo (-π) π, ENNReal.ofReal (r ^ 2 * sin θ) * F (sph r θ φ) = ∫⁻ (x : ℝ) in Ioi 0, ∫⁻ (y : ℝ × ℝ) in Icc (-π) π ×ˢ Icc 0 π, ((fun p => …) * fun a => F (sph a.1 a.2.2 a.2.1)) (x, y) ∂volume
  congr 1; ext r
  --> r : ℝ  ⊢ … = ∫⁻ (y : ℝ × ℝ) in Icc (-π) π ×ˢ Icc 0 π, … (r, y) ∂volume
  rw [Measure.volume_eq_prod, ← Measure.prod_restrict,
    lintegral_prod_symm _ (by exact (hm.comp measurable_prodMk_left).aemeasurable)]
  --> ⊢ … = ∫⁻ (y : ℝ) in Icc 0 π, ∫⁻ (x : ℝ) in Icc (-π) π, … (r, x, y)
  simp only [restrict_Ioo_eq_restrict_Icc, Pi.mul_apply]

/-- Spherical coordinates, for a function that is continuous in them and vanishes beyond `R`. -/
lemma int_sph {F : Space → ℝ} (hF : Measurable F) {G : ℝ → ℝ → ℝ → ℝ} {R : ℝ} (hR : 0 ≤ R)
    (hG : Continuous fun p : ℝ × ℝ × ℝ => G p.1 p.2.1 p.2.2)
    (h : ∀ r θ φ, 0 < r → r ^ 2 * F (sph r θ φ) = G r θ φ) (h0 : ∀ x, R < ‖x‖ → F x = 0) :
    Integrable F ∧ ∫ x, F x = ∫ r in 0..R, sint (G r) := by
  have hs : Measurable fun p : ℝ × ℝ × ℝ => sph p.1 p.2.2 p.2.1 := Continuous.measurable (by fun_prop)
  have hz : ∀ r θ φ, R < r → G r θ φ = 0 := fun r θ φ hr => by
    --> r θ φ : ℝ;  hr : R < r  ⊢ G r θ φ = 0
    rw [← h _ _ _ (hR.trans_lt hr), h0, mul_zero]; /-> ⊢ R < ‖sph r θ φ‖ -/ rwa [norm_sph (hR.trans hr.le)]
  have he : (fun p => (ENNReal.ofReal (p.1 ^ 2 * sin p.2.2)).toReal • F (sph p.1 p.2.2 p.2.1)) =ᵐ[sphM]
      fun p => sin p.2.2 * G p.1 p.2.2 p.2.1 := by
    filter_upwards [sphM_ae] with p ⟨h1, h2⟩
    --> p : ℝ × ℝ × ℝ;  h1 : 0 < p.1;  h2 : 0 ≤ sin p.2.2
    --> ⊢ (ENNReal.ofReal (p.1 ^ 2 * sin p.2.2)).toReal • F (sph p.1 p.2.2 p.2.1) = sin p.2.2 * G p.1 p.2.2 p.2.1
    rw [ENNReal.toReal_ofReal (by positivity), ← h _ _ _ h1, smul_eq_mul]; /-> ⊢ p.1 ^ 2 * sin p.2.2 * F (sph p.1 p.2.2 p.2.1) = sin p.2.2 * (p.1 ^ 2 * F (sph p.1 p.2.2 p.2.1)) -/ ring
  have hi : Integrable (fun p => sin p.2.2 * G p.1 p.2.2 p.2.1) sphM := by
    rw [sphM, Measure.prod_restrict]
    --> ⊢ Integrable … ((volume.prod volume).restrict (Ioi 0 ×ˢ Icc (-π) π ×ˢ Icc 0 π))
    refine IntegrableOn.of_forall_sdiff_eq_zero (s := Icc 0 R ×ˢ Icc (-π) π ×ˢ Icc 0 π)
      ((Continuous.continuousOn (by fun_prop)).integrableOn_compact
        (isCompact_Icc.prod (isCompact_Icc.prod isCompact_Icc))) (by measurability) fun p hp => ?_
    --> p : ℝ × ℝ × ℝ;  hp : p ∈ Ioi 0 ×ˢ Icc (-π) π ×ˢ Icc 0 π \ Icc 0 R ×ˢ Icc (-π) π ×ˢ Icc 0 π
    --> ⊢ sin p.2.2 * G p.1 p.2.2 p.2.1 = 0
    rw [hz _ _ _ (not_le.1 fun k => hp.2 ⟨⟨le_of_lt hp.1.1, k⟩, hp.1.2⟩), mul_zero]
  rw [volume_sph, integrable_map_measure hF.aestronglyMeasurable hs.aemeasurable,
    integral_map hs.aemeasurable hF.aestronglyMeasurable,
    integrable_withDensity_iff_integrable_smul' (by fun_prop) (by simp),
    integral_withDensity_eq_integral_toReal_smul (by fun_prop) (by simp), integral_congr_ae he]
  --> ⊢ Integrable (fun x => (ENNReal.ofReal (x.1 ^ 2 * sin x.2.2)).toReal • (F ∘ fun p => sph p.1 p.2.2 p.2.1) x) sphM ∧ ∫ (a : ℝ × ℝ × ℝ), sin a.2.2 * G a.1 a.2.2 a.2.1 ∂sphM = ∫ (r : ℝ) in 0..R, sint (G r)
  refine ⟨hi.congr he.symm, ?_⟩
  --> ⊢ ∫ (a : ℝ × ℝ × ℝ), sin a.2.2 * G a.1 a.2.2 a.2.1 ∂sphM = ∫ (r : ℝ) in 0..R, sint (G r)
  rw [sphM, integral_prod _ hi, intervalIntegral.integral_of_le hR]
  --> ⊢ ∫ (x : ℝ) in Ioi 0, ∫ (y : ℝ × ℝ) in Icc (-π) π ×ˢ Icc 0 π, sin (x, y).2.2 * G (x, y).1 (x, y).2.2 (x, y).2.1 ∂volume = ∫ (x : ℝ) in Ioc 0 R, sint (G x) ∂volume
  refine setIntegral_eq_of_subset_of_forall_sdiff_eq_zero measurableSet_Ioi Ioc_subset_Ioi_self fun r hr => ?_
  --> r : ℝ;  hr : r ∈ Ioi 0 \ Ioc 0 R
  --> ⊢ ∫ (y : ℝ × ℝ) in Icc (-π) π ×ˢ Icc 0 π, sin (r, y).2.2 * G (r, y).1 (r, y).2.2 (r, y).2.1 ∂volume = 0
  simp [hz r _ _ (not_le.1 fun k => hr.2 ⟨hr.1, k⟩)]

lemma sint_iter {G : ℝ → ℝ → ℝ} (h : Continuous fun p : ℝ × ℝ => G p.1 p.2) :
    sint G = ∫ φ in -π..π, ∫ θ in 0..π, sin θ * G θ φ := by
  rw [sint, Measure.volume_eq_prod, setIntegral_prod _ (sint_ok (by fun_prop))]
  --> ⊢ ∫ (x : ℝ) in Icc (-π) π, ∫ (y : ℝ) in Icc 0 π, sin (x, y).2 * G (x, y).2 (x, y).1 = …
  simp only [intervalIntegral.integral_of_le pi_pos.le, integral_Icc_eq_integral_Ioc,
    intervalIntegral.integral_of_le (neg_le_self pi_pos.le)]

lemma sint_add {G H : ℝ → ℝ → ℝ} (h : Continuous fun p : ℝ × ℝ => G p.1 p.2)
    (h' : Continuous fun p : ℝ × ℝ => H p.1 p.2) : sint (fun θ φ => G θ φ + H θ φ) = sint G + sint H := by
  simp only [sint, mul_add]; /-> ⊢ ∫ (w : ℝ × ℝ) in Icc (-π) π ×ˢ Icc 0 π, sin w.2 * G w.2 w.1 + sin w.2 * H w.2 w.1 = (∫ (w : ℝ × ℝ) in Icc (-π) π ×ˢ Icc 0 π, sin w.2 * G w.2 w.1) + ∫ (w : ℝ × ℝ) in Icc (-π) π ×ˢ Icc 0 π, sin w.2 * H w.2 w.1 -/ exact integral_add (sint_ok (by fun_prop)) (sint_ok (by fun_prop))

lemma sint_mul (c : ℝ) (G : ℝ → ℝ → ℝ) : sint (fun θ φ => c * G θ φ) = c * sint G := by
  simp only [sint, ← integral_const_mul, mul_left_comm]

lemma sint_const (c : ℝ) : sint (fun _ _ => c) = 4 * π * c := by
  rw [sint_iter (by fun_prop)]; simp; /-> ⊢ (1 + 1) * ((π + π) * c) = 4 * π * c -/ ring

lemma sint_nonneg {G : ℝ → ℝ → ℝ} (h : ∀ θ φ, 0 ≤ G θ φ) : 0 ≤ sint G :=
  setIntegral_nonneg (by measurability) fun _ hp => mul_nonneg (sin_nonneg_of_mem_Icc hp.2) (h _ _)

lemma sint_var {G : ℝ → ℝ → ℝ} (h : Continuous fun p : ℝ × ℝ => G p.1 p.2) (c : ℝ) :
    sint (fun θ φ => (G θ φ - c) ^ 2) = sint (fun θ φ => G θ φ ^ 2) - 2 * c * sint G + 4 * π * c ^ 2 := by
  have : ∀ x : ℝ, (x - c) ^ 2 = x ^ 2 + (-2 * c) * x + c ^ 2 := fun x => by ring
  simp only [this]
  --> ⊢ (sint fun θ φ => G θ φ ^ 2 + -2 * c * G θ φ + c ^ 2) = …
  rw [sint_add (by fun_prop) (by fun_prop), sint_add (by fun_prop) (by fun_prop), sint_mul, sint_const]; /-> ⊢ (sint fun θ φ => G θ φ ^ 2) + -2 * c * sint G + 4 * π * c ^ 2 = … -/ ring

lemma sint_cont {G : ℝ → ℝ → ℝ → ℝ} (hG : Continuous fun p : ℝ × ℝ × ℝ => G p.1 p.2.1 p.2.2) :
    Continuous fun r => sint (G r) :=
  continuous_parametric_integral_of_continuous (f := fun r (w : ℝ × ℝ) => sin w.2 * G r w.2 w.1) (by fun_prop)
    (isCompact_Icc.prod isCompact_Icc)

lemma swap_compact {α} [NormedAddCommGroup α] [ProperSpace α] [MeasureSpace α] [BorelSpace α]
    [IsFiniteMeasureOnCompacts (volume : Measure α)] {K : Set α} (hK : IsCompact K) {f : ℝ → α → ℝ}
    (hf : Continuous fun p : ℝ × α => f p.1 p.2) (a b : ℝ) :
    ∫ r in a..b, ∫ w in K, f r w = ∫ w in K, ∫ r in a..b, f r w := by
  apply intervalIntegral_integral_swap
  --> ⊢ Integrable (Function.uncurry f) ((volume.restrict (uIoc a b)).prod (volume.restrict K))
  rw [Measure.prod_restrict]
  --> ⊢ Integrable (Function.uncurry f) ((volume.prod volume).restrict (uIoc a b ×ˢ K))
  exact (hf.continuousOn.integrableOn_compact (isCompact_uIcc.prod hK)).mono_set (prod_mono uIoc_subset_uIcc le_rfl)

lemma deriv_compact {α} [NormedAddCommGroup α] [ProperSpace α] [MeasureSpace α] [BorelSpace α]
    [IsFiniteMeasureOnCompacts (volume : Measure α)] {K : Set α} (hK : IsCompact K) {f g : ℝ → α → ℝ}
    (hf : ∀ r, Continuous (f r)) (hg : Continuous fun p : ℝ × α => g p.1 p.2)
    (h : ∀ r w, HasDerivAt (f · w) (g r w) r) (r : ℝ) :
    HasDerivAt (fun r => ∫ w in K, f r w) (∫ w in K, g r w) r := by
  have : (fun r => ∫ w in K, f r w) = fun r => (∫ t in 0..r, ∫ w in K, g t w) + ∫ w in K, f 0 w := by
    ext r
    --> ⊢ ∫ (w : α) in K, f r w = (∫ (t : ℝ) in 0..r, ∫ (w : α) in K, g t w) + ∫ (w : α) in K, f 0 w
    rw [swap_compact hK hg, ← sub_eq_iff_eq_add,
      ← integral_sub ((hf r).continuousOn.integrableOn_compact hK) ((hf 0).continuousOn.integrableOn_compact hK)]
    --> ⊢ ∫ (a : α) in K, f r a - f 0 a = ∫ (w : α) in K, ∫ (r : ℝ) in 0..r, g r w
    congr 1; ext w
    --> w : α  ⊢ f r w - f 0 w = ∫ (r : ℝ) in 0..r, g r w
    exact (intervalIntegral.integral_eq_sub_of_hasDerivAt (fun t _ => h t w) (Continuous.intervalIntegrable (by fun_prop) _ _)).symm
  rw [this]
  --> ⊢ HasDerivAt (fun r => (∫ (t : ℝ) in 0..r, ∫ (w : α) in K, g t w) + ∫ (w : α) in K, f 0 w) (∫ (w : α) in K, g r w) r
  exact ((continuous_parametric_integral_of_continuous hg hK).integral_hasStrictDerivAt 0 r).hasDerivAt.add_const _

macro "ii" : tactic => `(tactic| exact Continuous.intervalIntegrable (by fun_prop) _ _)

lemma wirtinger {f g : ℝ → ℝ} (h : ∀ t, HasDerivAt f (g t) t) (hg : Continuous g) (hp : f π = f (-π))
    (h0 : ∫ t in -π..π, f t = 0) : ∫ t in -π..π, f t ^ 2 ≤ ∫ t in -π..π, g t ^ 2 := …  -- left out, as it's proved elsewhere

lemma psd2 {a b c : ℝ} (ha : 0 < a) (h : 0 ≤ a * c - b ^ 2) (x y : ℝ) : 0 ≤ a * x ^ 2 + 2 * b * x * y + c * y ^ 2 := by
  have : a * x ^ 2 + 2 * b * x * y + c * y ^ 2 = ((a * x + b * y) ^ 2 + (a * c - b ^ 2) * y ^ 2) / a := by
    field_simp; /-> ⊢ a * (x * (a * x + 2 * b * y) + y ^ 2 * c) = (a * x + b * y) ^ 2 + y ^ 2 * (a * c - b ^ 2) -/ ring
  rw [this]; /-> ⊢ 0 ≤ ((a * x + b * y) ^ 2 + (a * c - b ^ 2) * y ^ 2) / a -/ positivity

lemma ftc_le {H h f : ℝ → ℝ} {a b : ℝ} (hab : a ≤ b) (hd : ∀ t, a ≤ t → HasDerivAt H (h t) t)
    (hf : Continuous f) (hle : ∀ t ∈ Ioo a b, 0 ≤ f t + h t) : H a - H b ≤ ∫ t in a..b, f t := by
  have := intervalIntegral.sub_le_integral_of_hasDeriv_right_of_le (g := fun t => -H t) (φ := f) hab
    (fun t ht => (hd t ht.1).neg.continuousAt.continuousWithinAt) (fun t ht => (hd t ht.1.le).neg.hasDerivWithinAt)
    hf.integrableOn_Icc (fun t ht => by linarith [hle t ht])
  --> this : -H b - -H a ≤ ∫ (y : ℝ) in a..b, f y
  linarith

lemma legendre_gap {f g : ℝ → ℝ} (h : ∀ t, HasDerivAt f (g t) t) (hg : Continuous g)
    (h0 : ∫ t in 0..π, sin t * f t = 0) : 0 ≤ ∫ t in 0..π, sin t * (g t ^ 2 - 3 / 2 * f t ^ 2) := by
  have hf : Continuous f := continuous_iff_continuousAt.2 fun t => (h t).continuousAt
  obtain ⟨v, hv, v0, v1⟩ : ∃ v : ℝ → ℝ, (∀ t, HasDerivAt v (sin t * f t) t) ∧ v 0 = 0 ∧ v π = 0 :=
    ⟨_, fun t => ((continuous_sin.mul hf).integral_hasStrictDerivAt 0 t).hasDerivAt, by simp, h0⟩
  have hd (t : ℝ) (_ : 0 ≤ t) :=
    (((hasDerivAt_sin t).fun_pow 2).fun_mul ((h t).fun_mul ((((hasDerivAt_cos t).fun_mul (h t)).const_mul (4 / 5)).fun_add
      ((hv t).const_mul (33 / 10))))).fun_sub (((hasDerivAt_cos t).fun_mul ((hv t).fun_pow 2)).const_mul (33 / 10))
  refine le_trans (by simp [v0, v1]) (ftc_le pi_pos.le hd (by fun_prop) fun t ht => ?_)
  --> t : ℝ;  ht : t ∈ Ioo 0 π
  --> ⊢ 0 ≤ sin t * (g t ^ 2 - 3 / 2 * f t ^ 2) + (↑2 * sin t ^ (2 - 1) * cos t * (f t * (4 / 5 * (cos t * f t) + 33 / 10 * v t)) + sin t ^ 2 * (g t * (4 / 5 * (cos t * f t) + 33 / 10 * v t) + f t * (4 / 5 * (-sin t * f t + cos t * g t) + 33 / 10 * (sin t * f t))) - 33 / 10 * (-sin t * v t ^ 2 + cos t * (↑2 * v t ^ (2 - 1) * (sin t * f t))))
  have hs := (sin_pos_of_mem_Ioo ht).le
  --> hs : 0 ≤ sin t
  have h1 := sin_sq_add_cos_sq t
  --> h1 : sin t ^ 2 + cos t ^ 2 = 1
  generalize sin t = s, cos t = c at *
  --> s c : ℝ;  hs : 0 ≤ s;  h1 : s ^ 2 + c ^ 2 = 1
  --> ⊢ 0 ≤ s * (g t ^ 2 - 3 / 2 * f t ^ 2) + (↑2 * s ^ (2 - 1) * c * (f t * (4 / 5 * (c * f t) + 33 / 10 * v t)) + s ^ 2 * (g t * (4 / 5 * (c * f t) + 33 / 10 * v t) + f t * (4 / 5 * (-s * f t + c * g t) + 33 / 10 * (s * f t))) - 33 / 10 * (-s * v t ^ 2 + c * (↑2 * v t ^ (2 - 1) * (s * f t))))
  have hc : 0 ≤ 1 - c ^ 2 := by nlinarith
  have k := psd2 (a := 16 / 25 * c ^ 4 - 77 / 50 * c ^ 2 + 1) (b := -33 / 25 * c * (1 - c ^ 2))
    (c := 1089 / 400 * c ^ 2 + 231 / 400) (by nlinarith [sq_nonneg (1 - c ^ 2)])
    (by nlinarith [mul_nonneg hc (sq_nonneg c), sq_nonneg c]) (f t) (v t)
  --> k : 0 ≤ (16 / 25 * c ^ 4 - 77 / 50 * c ^ 2 + 1) * f t ^ 2 + 2 * (-33 / 25 * c * (1 - c ^ 2)) * f t * v t + (1089 / 400 * c ^ 2 + 231 / 400) * v t ^ 2
  refine (mul_nonneg hs (add_nonneg k (sq_nonneg (g t + s * (4 / 5 * c * f t + 33 / 20 * v t))))).trans (le_of_eq ?_)
  --> ⊢ s * ((16 / 25 * c ^ 4 - 77 / 50 * c ^ 2 + 1) * f t ^ 2 + 2 * (-33 / 25 * c * (1 - c ^ 2)) * f t * v t + (1089 / 400 * c ^ 2 + 231 / 400) * v t ^ 2 + (g t + s * (4 / 5 * c * f t + 33 / 20 * v t)) ^ 2) = …
  simp only [Nat.cast_ofNat, Nat.reduceSub, pow_one]
  --> ⊢ … = s * (g t ^ 2 - 3 / 2 * f t ^ 2) + (2 * s * c * … + … - 33 / 10 * (-s * v t ^ 2 + c * (2 * v t * (s * f t))))
  clear k hd hc hs
  grind

lemma sphere_gap {G A B : ℝ → ℝ → ℝ} (hG : Continuous fun p : ℝ × ℝ => G p.1 p.2)
    (hA : Continuous fun p : ℝ × ℝ => A p.1 p.2) (hB : Continuous fun p : ℝ × ℝ => B p.1 p.2)
    (dA : ∀ θ φ, HasDerivAt (G · φ) (A θ φ) θ) (dB : ∀ θ φ, HasDerivAt (G θ) (sin θ * B θ φ) φ)
    (hp : ∀ θ, G θ π = G θ (-π)) (h0 : sint G = 0) :
    0 ≤ sint fun θ φ => (A θ φ ^ 2 + B θ φ ^ 2) + (-3 / 2) * G θ φ ^ 2 := by
  rw [sint_iter (by fun_prop)] at h0 ⊢
  --> h0 : ∫ (φ : ℝ) in -π..π, ∫ (θ : ℝ) in 0..π, sin θ * G θ φ = 0
  --> ⊢ 0 ≤ ∫ (φ : ℝ) in -π..π, ∫ (θ : ℝ) in 0..π, sin θ * (A θ φ ^ 2 + B θ φ ^ 2 + -3 / 2 * G θ φ ^ 2)
  set M := fun φ => ∫ θ in 0..π, sin θ * G θ φ with hM
  set N := fun φ => ∫ θ in 0..π, sin θ * (sin θ * B θ φ) with hN
  have cM : Continuous M := by fun_prop
  have cN : Continuous N := by fun_prop
  have dM (φ) : HasDerivAt M (N φ) φ := by
    simp only [M, N, intervalIntegral.integral_of_le pi_pos.le, ← integral_Icc_eq_integral_Ioc]
    --> ⊢ HasDerivAt (fun φ => ∫ (θ : ℝ) in Icc 0 π, sin θ * G θ φ ∂volume) (∫ (θ : ℝ) in Icc 0 π, sin θ * (sin θ * B θ φ) ∂volume) φ
    exact deriv_compact (g := fun φ θ => sin θ * (sin θ * B θ φ)) isCompact_Icc (by fun_prop) (by fun_prop) (fun φ θ => (dB θ φ).const_mul _) φ
  have w := wirtinger dM cN (by simp only [M, hp]) h0
  --> w : ∫ (t : ℝ) in -π..π, M t ^ 2 ≤ ∫ (t : ℝ) in -π..π, N t ^ 2
  refine le_trans (b := ∫ φ in -π..π, 3 / 4 * (N φ ^ 2 - M φ ^ 2)) ?_
    (intervalIntegral.integral_mono_on (neg_le_self pi_pos.le) (by ii) (by ii) fun φ _ => ?_)
  --> ⊢ 0 ≤ ∫ (φ : ℝ) in -π..π, 3 / 4 * (N φ ^ 2 - M φ ^ 2)
  · rw [intervalIntegral.integral_const_mul, intervalIntegral.integral_sub (by ii) (by ii)]; /-> ⊢ 0 ≤ 3 / 4 * ((∫ (x : ℝ) in -π..π, N x ^ 2) - ∫ (x : ℝ) in -π..π, M x ^ 2) -/ linarith
  --> φ : ℝ;  x✝ : φ ∈ Icc (-π) π
  --> ⊢ 3 / 4 * (N φ ^ 2 - M φ ^ 2) ≤ ∫ (θ : ℝ) in 0..π, sin θ * (A θ φ ^ 2 + B θ φ ^ 2 + -3 / 2 * G θ φ ^ 2)
  have eM : ∫ θ in 0..π, sin θ * G θ φ = M φ := rfl
  have eN : ∫ θ in 0..π, sin θ * (sin θ * B θ φ) = N φ := rfl
  clear_value M N
  have l := legendre_gap (fun θ => (dA θ φ).sub_const (M φ / 2)) (by fun_prop) (by
    --> ⊢ ∫ (t : ℝ) in 0..π, sin t * (G t φ - M φ / 2) = 0
    simp only [mul_sub]; rw [intervalIntegral.integral_sub (by ii) (by ii), eM]; simp; /-> ⊢ M φ - (1 + 1) * (M φ / 2) = 0 -/ ring)
  --> l : 0 ≤ ∫ (t : ℝ) in 0..π, sin t * (A t φ ^ 2 - 3 / 2 * (G t φ - M φ / 2) ^ 2)
  have k := l.trans (intervalIntegral.integral_mono_on (g := fun θ =>
      sin θ * ((A θ φ ^ 2 + B θ φ ^ 2) + (-3 / 2) * G θ φ ^ 2) + (3 / 2 * M φ) * (sin θ * G θ φ) + (-3 / 8 * M φ ^ 2) * sin θ
      + (-3 / 2 * N φ) * (sin θ * (sin θ * B θ φ)) + (9 / 16 * N φ ^ 2) * sin θ ^ 3) pi_pos.le (by ii) (by ii) fun θ hθ => by
    --> θ : ℝ;  hθ : θ ∈ Icc 0 π
    --> ⊢ sin θ * (A θ φ ^ 2 - 3 / 2 * (G θ φ - M φ / 2) ^ 2) ≤ … + 3 / 2 * M φ * (sin θ * G θ φ) + -3 / 8 * M φ ^ 2 * sin θ + -3 / 2 * N φ * (sin θ * (sin θ * B θ φ)) + 9 / 16 * N φ ^ 2 * sin θ ^ 3
    nlinarith [mul_nonneg (sin_nonneg_of_mem_Icc hθ) (sq_nonneg (B θ φ - 3 / 4 * N φ * sin θ))])
  --> k : 0 ≤ ∫ (u : ℝ) in 0..π, sin u * (A u φ ^ 2 + B u φ ^ 2 + -3 / 2 * G u φ ^ 2) + 3 / 2 * M φ * (sin u * G u φ) + -3 / 8 * M φ ^ 2 * sin u + -3 / 2 * N φ * (sin u * (sin u * B u φ)) + 9 / 16 * N φ ^ 2 * sin u ^ 3
  iterate 4 rw [intervalIntegral.integral_add (by ii) (by ii)] at k
  --> k : 0 ≤ ((((∫ (x : ℝ) in 0..π, sin x * (A x φ ^ 2 + B x φ ^ 2 + -3 / 2 * G x φ ^ 2)) + ∫ (x : ℝ) in 0..π, 3 / 2 * M φ * (sin x * G x φ)) + ∫ (x : ℝ) in 0..π, -3 / 8 * M φ ^ 2 * sin x) + ∫ (x : ℝ) in 0..π, -3 / 2 * N φ * (sin x * (sin x * B x φ))) + ∫ (x : ℝ) in 0..π, 9 / 16 * N φ ^ 2 * sin x ^ 3
  simp only [intervalIntegral.integral_const_mul, eM, eN, integral_sin, integral_sin_pow_three, cos_pi, cos_zero] at k
  --> k : 0 ≤ … + 3 / 2 * M φ * M φ + -3 / 8 * M φ ^ 2 * (1 - -1) + -3 / 2 * N φ * N φ + 9 / 16 * N φ ^ 2 * (1 - -1 - (1 ^ 3 - (-1) ^ 3) / 3)
  linarith

/-! ## Two one-electron inequalities -/

def d3 (k : Fin 3) (F : Space → ℝ) (x : Space) : ℝ := fderiv ℝ F x (e3 k)

/-- A continuous function with compact support. -/
def CC {α} [TopologicalSpace α] (F : α → ℝ) : Prop := Continuous F ∧ HasCompactSupport F

def C1c (F : Space → ℝ) : Prop := Differentiable ℝ F ∧ HasCompactSupport F ∧ ∀ k, Continuous (d3 k F)

def q3 (V : ℝ → ℝ) (F : Space → ℝ) : ℝ := ∫ x, (∑ k, 1 / 2 * d3 k F x ^ 2 + V ‖x‖ * F x ^ 2)

/-- The radial energy in the potential `w r / r ^ 2`. -/
def q1 (w u u' : ℝ → ℝ) (R : ℝ) : ℝ := ∫ r in 0..R, (r ^ 2 / 2 * u' r ^ 2 + w r * u r ^ 2)

def Radial (u u' : ℝ → ℝ) (R : ℝ) : Prop := 0 ≤ R ∧ u R = 0 ∧ Continuous u' ∧ ∀ r, HasDerivAt u (u' r) r

lemma chain3 {F : Space → ℝ} (hF : Differentiable ℝ F) {a b c : ℝ → ℝ} {a' b' c' t : ℝ}
    (ha : HasDerivAt a a' t) (hb : HasDerivAt b b' t) (hc : HasDerivAt c c' t) :
    HasDerivAt (fun t => F !₂[a t, b t, c t]) (a' * d3 0 F !₂[a t, b t, c t] + b' * d3 1 F !₂[a t, b t, c t]
      + c' * d3 2 F !₂[a t, b t, c t]) t := by
  have := (hF _).hasFDerivAt.comp_hasDerivAt t (((ha.smul_const (e3 0)).fun_add (hb.smul_const (e3 1))).fun_add (hc.smul_const (e3 2)))
  --> this : HasDerivAt (F ∘ fun i => a i • e3 0 + b i • e3 1 + c i • e3 2) ((fderiv ℝ F (a t • e3 0 + b t • e3 1 + c t • e3 2)) (a' • e3 0 + b' • e3 1 + c' • e3 2)) t
  simp only [map_add, map_smul, smul_eq_mul] at this
  --> this : HasDerivAt … (a' * … (e3 0) + b' * (fderiv ℝ F (a t • e3 0 + b t • e3 1 + c t • e3 2)) (e3 1) + c' * (fderiv ℝ F (a t • e3 0 + b t • e3 1 + c t • e3 2)) (e3 2)) t
  simp only [vec3, d3]; /-> ⊢ HasDerivAt (fun t => F (a t • e3 0 + b t • e3 1 + c t • e3 2)) (a' * (fderiv ℝ F (a t • e3 0 + b t • e3 1 + c t • e3 2)) (e3 0) + b' * (fderiv ℝ F (a t • e3 0 + b t • e3 1 + c t • e3 2)) (e3 1) + c' * (fderiv ℝ F (a t • e3 0 + b t • e3 1 + c t • e3 2)) (e3 2)) t -/ exact this

/-- If the centrifugal term rules out binding, only the spherical mean matters. -/
lemma to_radial {F : Space → ℝ} (hF : C1c F) {V w : ℝ → ℝ} (hV : Measurable V) (hw : Continuous w)
    (hVw : ∀ r, 0 < r → r ^ 2 * V r = w r) (hP : ∀ u u' R, Radial u u' R → 0 ≤ q1 (fun r => w r + 3 / 4) u u' R) :
    ∃ u u' R, Radial u u' R ∧ 4 * π * q1 w u u' R ≤ q3 V F ∧
      ∫ x, exp (-‖x‖) * F x = 4 * π * ∫ r in 0..R, r ^ 2 * exp (-r) * u r := by
  obtain ⟨dF, sF, cD⟩ := hF
  --> dF : Differentiable ℝ F;  sF : HasCompactSupport F;  cD : ∀ (k : Fin 3), Continuous (d3 k F)
  have cF := dF.continuous
  --> cF : Continuous F
  have c0 := cD 0; have c1 := cD 1; have c2 := cD 2
  --> c0 : Continuous (d3 0 F);  c1 : Continuous (d3 1 F);  c2 : Continuous (d3 2 F)
  obtain ⟨R, hR, hs⟩ := sF.isBounded.subset_ball_lt 0 0
  --> R : ℝ;  hR : 0 < R;  hs : tsupport F ⊆ Metric.ball 0 R
  have out (x : Space) (hx : R ≤ ‖x‖) : F x = 0 ∧ ∀ k, d3 k F x = 0 := by
    have : x ∉ tsupport F := fun h => by have := hs h; simp at this; /-> h : x ∈ tsupport F;  this : ‖x‖ < R  ⊢ False -/ linarith
    exact ⟨image_eq_zero_of_notMem_tsupport this, fun k => by simp [d3, fderiv_of_notMem_tsupport ℝ this]⟩
  obtain ⟨D, A, B, cD, cA, cB, hD, hA, hB, hS⟩ : ∃ D A B : ℝ → ℝ → ℝ → ℝ,
      (Continuous fun p : ℝ × ℝ × ℝ => D p.1 p.2.1 p.2.2) ∧ (Continuous fun p : ℝ × ℝ × ℝ => A p.1 p.2.1 p.2.2) ∧
      (Continuous fun p : ℝ × ℝ × ℝ => B p.1 p.2.1 p.2.2) ∧ (∀ r θ φ, HasDerivAt (fun r => F (sph r θ φ)) (D r θ φ) r) ∧
      (∀ r θ φ, HasDerivAt (fun θ => F (sph r θ φ)) (A r θ φ) θ) ∧
      (∀ r θ φ, HasDerivAt (fun φ => F (sph r θ φ)) (sin θ * B r θ φ) φ) ∧
      ∀ r θ φ, r ^ 2 * ∑ k, 1 / 2 * d3 k F (sph r θ φ) ^ 2 = r ^ 2 / 2 * D r θ φ ^ 2 + 1 / 2 * (A r θ φ ^ 2 + B r θ φ ^ 2) := by
    refine ⟨fun r θ φ => cos θ * d3 0 F (sph r θ φ) + sin θ * (cos φ * d3 1 F (sph r θ φ) + sin φ * d3 2 F (sph r θ φ)),
      fun r θ φ => r * (-sin θ * d3 0 F (sph r θ φ) + cos θ * (cos φ * d3 1 F (sph r θ φ) + sin φ * d3 2 F (sph r θ φ))),
      fun r θ φ => r * (-sin φ * d3 1 F (sph r θ φ) + cos φ * d3 2 F (sph r θ φ)), by fun_prop, by fun_prop, by fun_prop,
      ?_, ?_, ?_, ?_⟩ <;> intro r θ φ
    --> r θ φ : ℝ
    --> ⊢ HasDerivAt (fun r => F (sph r θ φ)) ((fun r θ φ => cos θ * d3 0 F (sph r θ φ) + sin θ * (cos φ * d3 1 F (sph r θ φ) + sin φ * d3 2 F (sph r θ φ))) r θ φ) r
    · have i := hasDerivAt_id' r
      --> i : HasDerivAt (fun x => x) 1 r
      exact (chain3 dF (i.mul_const _) ((i.mul_const _).mul_const _) ((i.mul_const _).mul_const _)).congr_deriv (by simp only [sph]; ring)
    --> r θ φ : ℝ
    --> ⊢ HasDerivAt (fun θ => F (sph r θ φ)) ((fun r θ φ => r * (-sin θ * d3 0 F (sph r θ φ) + cos θ * (cos φ * d3 1 F (sph r θ φ) + sin φ * d3 2 F (sph r θ φ)))) r θ φ) θ
    · have i := (hasDerivAt_sin θ).const_mul r
      --> i : HasDerivAt (fun y => r * sin y) (r * cos θ) θ
      exact (chain3 dF ((hasDerivAt_cos θ).const_mul r) (i.mul_const _) (i.mul_const _)).congr_deriv (by simp only [sph]; ring)
    --> r θ φ : ℝ
    --> ⊢ HasDerivAt (fun φ => F (sph r θ φ)) (sin θ * (fun r θ φ => r * (-sin φ * d3 1 F (sph r θ φ) + cos φ * d3 2 F (sph r θ φ))) r θ φ) φ
    · exact (chain3 dF (hasDerivAt_const _ _) ((hasDerivAt_cos φ).const_mul _) ((hasDerivAt_sin φ).const_mul _)).congr_deriv (by simp only [sph]; /-> ⊢ 0 * d3 0 F !₂[r * cos θ, r * sin θ * cos φ, r * sin θ * sin φ] + r * sin θ * -sin φ * d3 1 F !₂[r * cos θ, r * sin θ * cos φ, r * sin θ * sin φ] + r * sin θ * cos φ * d3 2 F !₂[r * cos θ, r * sin θ * cos φ, r * sin θ * sin φ] = sin θ * (r * (-sin φ * d3 1 F !₂[r * cos θ, r * sin θ * cos φ, r * sin θ * sin φ] + cos φ * d3 2 F !₂[r * cos θ, r * sin θ * cos φ, r * sin θ * sin φ])) -/ ring)
    --> r θ φ : ℝ
    --> ⊢ … = r ^ 2 / 2 * (fun r θ φ => cos θ * d3 0 F (sph r θ φ) + sin θ * (cos φ * d3 1 F (sph r θ φ) + sin φ * d3 2 F (sph r θ φ))) r θ φ ^ 2 + 1 / 2 * ((fun r θ φ => r * (-sin θ * d3 0 F (sph r θ φ) + cos θ * (cos φ * d3 1 F (sph r θ φ) + sin φ * d3 2 F (sph r θ φ)))) r θ φ ^ 2 + (fun r θ φ => r * (-sin φ * d3 1 F (sph r θ φ) + cos φ * d3 2 F (sph r θ φ))) r θ φ ^ 2)
    · simp only [Fin.sum_univ_three]
      --> ⊢ r ^ 2 * (1 / 2 * d3 0 F (sph r θ φ) ^ 2 + 1 / 2 * d3 1 F (sph r θ φ) ^ 2 + 1 / 2 * d3 2 F (sph r θ φ) ^ 2) = r ^ 2 / 2 * (cos θ * d3 0 F (sph r θ φ) + …) ^ 2 + 1 / 2 * ((r * …) ^ 2 + (r * …) ^ 2)
      generalize d3 0 F (sph r θ φ) = a, d3 1 F (sph r θ φ) = b, d3 2 F (sph r θ φ) = c
      --> a b c : ℝ
      --> ⊢ r ^ 2 * (1 / 2 * a ^ 2 + 1 / 2 * b ^ 2 + 1 / 2 * c ^ 2) = r ^ 2 / 2 * (cos θ * a + sin θ * (cos φ * b + sin φ * c)) ^ 2 + 1 / 2 * ((r * (-sin θ * a + cos θ * (cos φ * b + sin φ * c))) ^ 2 + (r * (-sin φ * b + cos φ * c)) ^ 2)
      linear_combination -r ^ 2 / 2 * ((a ^ 2 + (cos φ * b + sin φ * c) ^ 2) * sin_sq_add_cos_sq θ + (b ^ 2 + c ^ 2) * sin_sq_add_cos_sq φ)
  have zR (θ φ) : F (sph R θ φ) = 0 := (out _ (norm_sph hR.le _ _).ge).1
  obtain ⟨u, u', hu, eu, eu'⟩ : ∃ u u', Radial u u' R ∧ (∀ r, sint (fun θ φ => F (sph r θ φ)) = 4 * π * u r) ∧
      ∀ r, sint (D r) = 4 * π * u' r := by
    refine ⟨fun r => sint (fun θ φ => F (sph r θ φ)) / (4 * π), fun r => sint (D r) / (4 * π),
      ⟨hR.le, by simp [zR, sint], (sint_cont cD).div_const _, fun r => .div_const ?_ _⟩, fun r => by field_simp, fun r => by field_simp⟩
    --> r : ℝ  ⊢ HasDerivAt (fun r => sint fun θ φ => F (sph r θ φ)) (sint (D r)) r
    exact deriv_compact (g := fun r (w : ℝ × ℝ) => sin w.2 * D r w.2 w.1) (isCompact_Icc.prod isCompact_Icc)
      (by fun_prop) (by fun_prop) (fun r w => (hD _ _ _).const_mul _) r
  refine ⟨u, u', R, hu, ?_, ?_⟩
  swap
  --> ⊢ ∫ (x : Space), rexp (-‖x‖) * F x = 4 * π * ∫ (r : ℝ) in 0..R, r ^ 2 * rexp (-r) * u r
  · rw [(int_sph (G := fun r θ φ => r ^ 2 * exp (-r) * F (sph r θ φ)) (by fun_prop) hR.le (by fun_prop)
      (fun r θ φ hr => by rw [norm_sph hr.le]; ring) (fun x hx => by simp [out x hx.le])).2, ← intervalIntegral.integral_const_mul]
    --> ⊢ (∫ (r : ℝ) in 0..R, sint fun θ φ => r ^ 2 * rexp (-r) * F (sph r θ φ)) = ∫ (x : ℝ) in 0..R, 4 * π * (x ^ 2 * rexp (-x) * u x)
    congr 1; ext r; rw [sint_mul, eu]; /-> r : ℝ  ⊢ r ^ 2 * rexp (-r) * (4 * π * u r) = 4 * π * (r ^ 2 * rexp (-r) * u r) -/ ring
  --> ⊢ 4 * π * q1 w u u' R ≤ q3 V F
  obtain ⟨-, uR, cu', du⟩ := hu
  --> uR : u R = 0;  cu' : Continuous u';  du : ∀ (r : ℝ), HasDerivAt u (u' r) r
  have cu : Continuous u := continuous_iff_continuousAt.2 fun t => (du t).continuousAt
  rw [q3, (int_sph (G := fun r θ φ => r ^ 2 / 2 * D r θ φ ^ 2 + 1 / 2 * (A r θ φ ^ 2 + B r θ φ ^ 2) + w r * F (sph r θ φ) ^ 2)
    (by simp only [Fin.sum_univ_three]; fun_prop) hR.le (by fun_prop)
    (fun r θ φ hr => by rw [norm_sph hr.le, ← hS, ← hVw r hr]; ring) (fun x hx => by simp [out x hx.le])).2]
  --> ⊢ 4 * π * q1 w u u' R ≤ ∫ (r : ℝ) in 0..R, sint fun θ φ => r ^ 2 / 2 * D r θ φ ^ 2 + 1 / 2 * (A r θ φ ^ 2 + B r θ φ ^ 2) + w r * F (sph r θ φ) ^ 2
  have k : 0 ≤ ∫ r in 0..R, sint fun θ φ => r ^ 2 / 2 * (D r θ φ - u' r) ^ 2 + (w r + 3 / 4) * (F (sph r θ φ) - u r) ^ 2 := by
    unfold sint
    --> ⊢ 0 ≤ ∫ (r : ℝ) in 0..R, ∫ (w_1 : ℝ × ℝ) in Icc (-π) π ×ˢ Icc 0 π, sin w_1.2 * (fun θ φ => …) w_1.2 w_1.1
    rw [swap_compact (isCompact_Icc.prod isCompact_Icc) (by fun_prop)]
    --> ⊢ 0 ≤ ∫ (w_1 : ℝ × ℝ) in Icc (-π) π ×ˢ Icc 0 π, ∫ (r : ℝ) in 0..R, …
    simp only [intervalIntegral.integral_const_mul]
    --> ⊢ 0 ≤ ∫ (w_1 : ℝ × ℝ) in Icc (-π) π ×ˢ Icc 0 π, sin w_1.2 * ∫ (x : ℝ) in 0..R, x ^ 2 / 2 * (D x w_1.2 w_1.1 - u' x) ^ 2 + (w x + 3 / 4) * (F (sph x w_1.2 w_1.1) - u x) ^ 2
    exact sint_nonneg fun θ φ => hP (fun r => F (sph r θ φ) - u r) (fun r => D r θ φ - u' r) R
      ⟨hR.le, by simp [zR, uR], by fun_prop, fun r => (hD r θ φ).sub (du r)⟩
  refine (le_add_of_nonneg_right k).trans ?_
  --> ⊢ (4 * π * q1 w u u' R + ∫ (r : ℝ) in 0..R, sint fun θ φ => r ^ 2 / 2 * (D r θ φ - u' r) ^ 2 + (w r + 3 / 4) * (F (sph r θ φ) - u r) ^ 2) ≤ …
  have ck : Continuous fun r => sint fun θ φ => r ^ 2 / 2 * (D r θ φ - u' r) ^ 2 + (w r + 3 / 4) * (F (sph r θ φ) - u r) ^ 2 :=
    sint_cont (by fun_prop)
  rw [q1, ← intervalIntegral.integral_const_mul, ← intervalIntegral.integral_add (by ii) (ck.intervalIntegrable _ _)]
  --> ⊢ (∫ (x : ℝ) in 0..R, 4 * π * (x ^ 2 / 2 * u' x ^ 2 + w x * u x ^ 2) + sint fun θ φ => x ^ 2 / 2 * (D x θ φ - u' x) ^ 2 + (w x + 3 / 4) * (F (sph x θ φ) - u x) ^ 2) ≤ …
  refine intervalIntegral.integral_mono_on hR.le ((Continuous.add (by fun_prop) ck).intervalIntegrable _ _)
    ((sint_cont (by fun_prop)).intervalIntegrable _ _) fun r _ => ?_
  --> r : ℝ;  x✝ : r ∈ Icc 0 R
  --> ⊢ (4 * π * (r ^ 2 / 2 * u' r ^ 2 + w r * u r ^ 2) + sint fun θ φ => r ^ 2 / 2 * (D r θ φ - u' r) ^ 2 + (w r + 3 / 4) * (F (sph r θ φ) - u r) ^ 2) ≤ …
  have g := sphere_gap (G := fun θ φ => F (sph r θ φ) - u r) (A := A r) (B := B r) (by fun_prop) (by fun_prop) (by fun_prop)
    (fun θ φ => (hA r θ φ).sub_const _) (fun θ φ => (hB r θ φ).sub_const _) (by simp [sph])
    (by simp only [sub_eq_add_neg]; rw [sint_add (by fun_prop) (by fun_prop), eu, sint_const]; /-> ⊢ 4 * π * u r + 4 * π * -u r = 0 -/ ring)
  --> g : 0 ≤ sint fun θ φ => A r θ φ ^ 2 + B r θ φ ^ 2 + -3 / 2 * (F (sph r θ φ) - u r) ^ 2
  rw [sint_add (by fun_prop) (by fun_prop), sint_mul, sint_var (by fun_prop), eu] at g
  --> g : 0 ≤ (sint fun θ φ => A r θ φ ^ 2 + B r θ φ ^ 2) + -3 / 2 * ((sint fun θ φ => F (sph r θ φ) ^ 2) - 2 * u r * (4 * π * u r) + 4 * π * u r ^ 2)
  iterate 3 rw [sint_add (by fun_prop) (by fun_prop)]
  --> ⊢ … + ((sint fun θ φ => r ^ 2 / 2 * (D r θ φ - u' r) ^ 2) + sint fun θ φ => …) ≤ ((sint fun θ φ => r ^ 2 / 2 * D r θ φ ^ 2) + sint fun θ φ => 1 / 2 * (A r θ φ ^ 2 + B r θ φ ^ 2)) + sint fun θ φ => w r * F (sph r θ φ) ^ 2
  simp only [sint_mul]
  --> ⊢ … + ((r ^ 2 / 2 * sint fun θ φ => (D r θ φ - u' r) ^ 2) + (w r + 3 / 4) * sint fun θ φ => (F (sph r θ φ) - u r) ^ 2) ≤ ((r ^ 2 / 2 * sint fun θ φ => D r θ φ ^ 2) + 1 / 2 * sint fun θ φ => A r θ φ ^ 2 + B r θ φ ^ 2) + w r * sint fun θ φ => F (sph r θ φ) ^ 2
  rw [sint_var (by fun_prop), sint_var (by fun_prop), eu, eu']
  --> ⊢ … + (r ^ 2 / 2 * ((sint fun θ φ => D r θ φ ^ 2) - 2 * u' r * (4 * π * u' r) + 4 * π * u' r ^ 2) + (w r + 3 / 4) * ((sint fun θ φ => F (sph r θ φ) ^ 2) - 2 * u r * (4 * π * u r) + 4 * π * u r ^ 2)) ≤ …
  linarith

def pe : List ℝ → ℝ → ℝ | [], _ => 0 | c :: l, r => c + r * pe l r
def pe' : List ℝ → ℝ → ℝ | [], _ => 0 | _ :: l, r => pe l r + r * pe' l r

lemma pe_deriv (l : List ℝ) (r : ℝ) : HasDerivAt (pe l) (pe' l r) r := by
  induction l with
  | nil => exact hasDerivAt_const _ _
  | cons c l ih => exact (((hasDerivAt_id' r).fun_mul ih).const_add c).congr_deriv (by simp [pe'])

/-- A matrix Riccati inequality, for `u` and its partial overlap with the 1s orbital. -/
lemma riccati {w u u' : ℝ → ℝ} {R : ℝ} (hu : Radial u u' R) (hw : Continuous w) (A B C d : List ℝ) (wn wd : ℝ → ℝ)
    (hd : ∀ r, 0 ≤ r → 0 < pe d r) (hA : pe A 0 = 0) (hB : pe B 0 = 0)
    (hn : ∀ r, 0 < r → 0 < wd r ∧ w r = wn r / wd r)
    (h : ∀ r, 0 < r →
      let D := fun X => pe' X r * pe d r - pe X r * pe' d r
      let P := r ^ 2 * (wn r * pe d r ^ 2 + wd r * (D A - 2 * r ^ 2 * pe B r * pe d r)) - 2 * wd r * pe A r ^ 2
      0 < P ∧ 0 ≤ P * (r ^ 2 * (D C + 2 * pe C r * pe d r) - 2 * pe B r ^ 2)
        - wd r * (r ^ 2 * (D B + pe B r * pe d r - r ^ 2 * pe C r * pe d r) - 2 * pe A r * pe B r) ^ 2) :
    pe C 0 / pe d 0 * (∫ r in 0..R, r ^ 2 * exp (-r) * u r) ^ 2 ≤ q1 w u u' R := by
  obtain ⟨hR, uR, cu', du⟩ := hu
  --> hR : 0 ≤ R;  uR : u R = 0;  cu' : Continuous u';  du : ∀ (r : ℝ), HasDerivAt u (u' r) r
  have cu : Continuous u := continuous_iff_continuousAt.2 fun t => (du t).continuousAt
  obtain ⟨v, hv, v0, v1⟩ : ∃ v : ℝ → ℝ, (∀ t, HasDerivAt v (v t - t ^ 2 * u t) t) ∧
      v 0 = (∫ r in 0..R, r ^ 2 * exp (-r) * u r) ∧ v R = 0 := by
    have c : Continuous fun r => r ^ 2 * exp (-r) * u r := by fun_prop
    refine ⟨fun t => exp t * -∫ r in R..t, r ^ 2 * exp (-r) * u r, fun t =>
      ((hasDerivAt_exp t).fun_mul (c.integral_hasStrictDerivAt R t).hasDerivAt.fun_neg).congr_deriv ?_,
      by simp [intervalIntegral.integral_symm 0 R], by simp⟩
    --> t : ℝ
    --> ⊢ (rexp t * -∫ (x : ℝ) in R..t, x ^ 2 * rexp (-x) * u x) + rexp t * -(t ^ 2 * rexp (-t) * u t) = (fun t => rexp t * -∫ (r : ℝ) in R..t, r ^ 2 * rexp (-r) * u r) t - t ^ 2 * u t
    rw [exp_neg t]; field_simp; /-> ⊢ -(rexp t * …) + -(t ^ 2 * u t) = -(rexp t * ∫ (x : ℝ) in R..t, x ^ 2 * rexp (-x) * u x) - t ^ 2 * u t -/ ring
  have m (X) (t : ℝ) (ht : 0 ≤ t) := (pe_deriv X t).fun_div (pe_deriv d t) (hd t ht).ne'
  --> m : ∀ (X : List ℝ) (t : ℝ), 0 ≤ t → HasDerivAt (fun y => pe X y / pe d y) ((pe' X t * pe d t - pe X t * pe' d t) / pe d t ^ 2) t
  have H (t : ℝ) (ht : 0 ≤ t) := (((m A t ht).fun_mul ((du t).fun_pow 2)).fun_add
    ((m B t ht).fun_mul (((du t).fun_mul (hv t)).const_mul 2))).fun_add ((m C t ht).fun_mul ((hv t).fun_pow 2))
  refine le_trans (by simp [v0, v1, uR, hA, hB]) (ftc_le hR H (by fun_prop) fun r hr => ?_)
  --> r : ℝ;  hr : r ∈ Ioo 0 R  ⊢ (long)
  obtain ⟨h1, h2⟩ := h r hr.1
  --> h1 : 0 < r ^ 2 * (wn r * pe d r ^ 2 + wd r * ((fun X => pe' X r * pe d r - pe X r * pe' d r) A - 2 * r ^ 2 * pe B r * pe d r)) - 2 * wd r * pe A r ^ 2
  --> h2 : 0 ≤ (r ^ 2 * (wn r * pe d r ^ 2 + wd r * ((fun X => pe' X r * pe d r - pe X r * pe' d r) A - 2 * r ^ 2 * pe B r * pe d r)) - 2 * wd r * pe A r ^ 2) * (r ^ 2 * ((fun X => pe' X r * pe d r - pe X r * pe' d r) C + 2 * pe C r * pe d r) - 2 * pe B r ^ 2) - wd r * (r ^ 2 * ((fun X => pe' X r * pe d r - pe X r * pe' d r) B + pe B r * pe d r - r ^ 2 * pe C r * pe d r) - 2 * pe A r * pe B r) ^ 2
  --> ⊢ (long)
  obtain ⟨h3, h4⟩ := hn r hr.1
  --> h3 : 0 < wd r;  h4 : w r = wn r / wd r  ⊢ (long)
  have h5 := hd r hr.1.le
  --> h5 : 0 < pe d r  ⊢ (long)
  have h6 := hr.1
  --> h6 : 0 < r  ⊢ (long)
  dsimp only at h1 h2
  --> h1 : 0 < r ^ 2 * (wn r * pe d r ^ 2 + wd r * (pe' A r * pe d r - pe A r * pe' d r - 2 * r ^ 2 * pe B r * pe d r)) - 2 * wd r * pe A r ^ 2
  --> h2 : 0 ≤ (r ^ 2 * (wn r * pe d r ^ 2 + wd r * (pe' A r * pe d r - pe A r * pe' d r - 2 * r ^ 2 * pe B r * pe d r)) - 2 * wd r * pe A r ^ 2) * (r ^ 2 * (pe' C r * pe d r - pe C r * pe' d r + 2 * pe C r * pe d r) - 2 * pe B r ^ 2) - wd r * (r ^ 2 * (pe' B r * pe d r - pe B r * pe' d r + pe B r * pe d r - r ^ 2 * pe C r * pe d r) - 2 * pe A r * pe B r) ^ 2
  --> ⊢ (long)
  simp only [Nat.cast_ofNat, Nat.reduceSub, pow_one, h4]
  --> ⊢ 0 ≤ r ^ 2 / 2 * u' r ^ 2 + wn r / wd r * u r ^ 2 + ((pe' A r * pe d r - pe A r * pe' d r) / pe d r ^ 2 * u r ^ 2 + pe A r / pe d r * (2 * u r * u' r) + ((pe' B r * pe d r - pe B r * pe' d r) / pe d r ^ 2 * (2 * (u r * v r)) + pe B r / pe d r * (2 * (u' r * v r + u r * (v r - r ^ 2 * u r)))) + ((pe' C r * pe d r - pe C r * pe' d r) / pe d r ^ 2 * v r ^ 2 + pe C r / pe d r * (2 * v r * (v r - r ^ 2 * u r))))
  have k := psd2 (b := wd r * (r ^ 2 * (pe' B r * pe d r - pe B r * pe' d r + pe B r * pe d r - r ^ 2 * pe C r * pe d r) - 2 * pe A r * pe B r))
    (c := wd r * (r ^ 2 * (pe' C r * pe d r - pe C r * pe' d r + 2 * pe C r * pe d r) - 2 * pe B r ^ 2)) h1
    ((mul_nonneg h3.le h2).trans (le_of_eq (by ring))) (u r) (v r)
  --> k : 0 ≤ (r ^ 2 * (wn r * pe d r ^ 2 + wd r * (pe' A r * pe d r - pe A r * pe' d r - 2 * r ^ 2 * pe B r * pe d r)) - 2 * wd r * pe A r ^ 2) * u r ^ 2 + 2 * (wd r * (r ^ 2 * (pe' B r * pe d r - pe B r * pe' d r + pe B r * pe d r - r ^ 2 * pe C r * pe d r) - 2 * pe A r * pe B r)) * u r * v r + wd r * (r ^ 2 * (pe' C r * pe d r - pe C r * pe' d r + 2 * pe C r * pe d r) - 2 * pe B r ^ 2) * v r ^ 2
  refine (div_nonneg (add_nonneg k (show 0 ≤ wd r / 2 * (r ^ 2 * pe d r * u' r + 2 * pe A r * u r + 2 * pe B r * v r) ^ 2 by positivity))
    (show 0 ≤ wd r * r ^ 2 * pe d r ^ 2 by positivity)).trans (le_of_eq ?_)
  field_simp; ring

def Uden (r : ℝ) : ℝ := 2 * r ^ 4 + 2 * r ^ 3 + 10 * r ^ 2 + 6 * r + 51 / 2

/-- A lower bound on the repulsion that one electron feels when the other is in the 1s orbital. -/
def Ueff (r : ℝ) : ℝ := 2 * (r + 1) * r ^ 2 / Uden r

lemma Uden_pos (r : ℝ) : 0 < Uden r := by
  unfold Uden; /-> ⊢ 0 < 2 * r ^ 4 + 2 * r ^ 3 + 10 * r ^ 2 + 6 * r + 51 / 2 -/ nlinarith [sq_nonneg (r ^ 2 + r), sq_nonneg (r + 3), sq_nonneg r, sq_nonneg (r ^ 2)]

@[fun_prop] lemma Ueff_cont : Continuous Ueff :=
  Continuous.div (by fun_prop) (by unfold Uden; fun_prop) fun r => (Uden_pos r).ne'

lemma piece {P : ℝ → Prop} {a b r : ℝ} (ha : a < r) (hb : r ≤ b) (h : ∀ t, 0 ≤ t → P ((b + a * t) / (1 + t))) : P r := by
  have h1 := sub_pos.2 ha
  --> h1 : 0 < r - a
  have h2 := sub_nonneg.2 hb
  --> h2 : 0 ≤ b - r
  convert h ((b - r) / (r - a)) (by positivity)
  --> ⊢ r = (b + a * ((b - r) / (r - a))) / (1 + (b - r) / (r - a))
  rw [eq_div_iff (by positivity)]; field_simp; /-> ⊢ r * (r - a + (b - r)) = b * (r - a) + (b - r) * a -/ ring

/-- On each of these intervals, our polynomials have positive Bernstein coefficients. -/
lemma pieces {P : ℝ → Prop} (h1 : ∀ t, 0 ≤ t → P ((3 / 10 + 0 * t) / (1 + t))) (h2 : ∀ t, 0 ≤ t → P ((5 / 4 + 3 / 10 * t) / (1 + t)))
    (h3 : ∀ t, 0 ≤ t → P ((3 + 5 / 4 * t) / (1 + t))) (h4 : ∀ t, 0 ≤ t → P ((4 + 3 * t) / (1 + t)))
    (h5 : ∀ t, 0 ≤ t → P ((12 + 4 * t) / (1 + t))) (h6 : ∀ t, 0 ≤ t → P (12 + t)) : ∀ r, 0 < r → P r := by
  intro r k0
  --> r : ℝ;  k0 : 0 < r
  rcases le_or_gt r (3 / 10) with k | k1; /-> k : r ≤ 3 / 10 -/ exact piece k0 k h1
  --> k1 : 3 / 10 < r
  rcases le_or_gt r (5 / 4) with k | k2; /-> k : r ≤ 5 / 4 -/ exact piece k1 k h2
  --> k2 : 5 / 4 < r
  rcases le_or_gt r 3 with k | k3; /-> k : r ≤ 3 -/ exact piece k2 k h3
  --> k3 : 3 < r
  rcases le_or_gt r 4 with k | k4; /-> k : r ≤ 4 -/ exact piece k3 k h4
  --> k4 : 4 < r
  rcases le_or_gt r 12 with k | k5; /-> k : r ≤ 12 -/ exact piece k4 k h5
  --> k5 : 12 < r
  simpa using h6 (r - 12) (by linarith)

macro "by_pieces" : tactic => `(tactic| (
  simp only [pe, pe', Uden]
  ring_nf
  apply pieces <;> intro t ht <;> constructor <;> ((try field_simp); (try ring_nf); try positivity)))

def orb (x : Space) : ℝ := exp (-‖x‖) / √π

lemma orb_overlap (F : Space → ℝ) : ∫ x, orb x * F x = (∫ x, exp (-‖x‖) * F x) / √π := by
  simp only [orb, div_mul_eq_mul_div, integral_div]

set_option maxRecDepth 10000 in
set_option maxHeartbeats 2000000 in
/-- Hydrogen has energy at least `-1/4` away from its ground state. -/
theorem hydrogen_gap {F : Space → ℝ} (hF : C1c F) : -(1 / 4 * (∫ x, orb x * F x) ^ 2) ≤ q3 (fun r => 1 / 4 - 1 / r) F := by
  obtain ⟨u, u', R, hu, h1, h2⟩ := to_radial hF (V := fun r => 1 / 4 - 1 / r) (w := fun r => r ^ 2 / 4 - r)
    (by fun_prop) (by fun_prop) (fun r hr => by field_simp) fun u u' R hu =>
    le_trans (by simp [pe]) (riccati hu (by fun_prop) [0, -2 / 5, 3 / 10] [] [] [1] (fun r => r ^ 2 / 4 - r + 3 / 4) (fun _ => 1)
      (by simp [pe]) (by simp [pe]) (by simp [pe]) (by simp) (by by_pieces))
  --> u u' : ℝ → ℝ;  R : ℝ;  hu : Radial u u' R
  --> h1 : 4 * π * q1 (fun r => r ^ 2 / 4 - r) u u' R ≤ q3 (fun r => 1 / 4 - 1 / r) F
  --> h2 : ∫ (x : Space), rexp (-‖x‖) * F x = 4 * π * ∫ (r : ℝ) in 0..R, r ^ 2 * rexp (-r) * u r
  have k := riccati (w := fun r => r ^ 2 / 4 - r) hu (by fun_prop) [0, 1 / 4, 5 / 2, 11 / 2, 6, 2] [0, -1, -2, -2] [-3, 3] [3, 7, 8, 2]
    (fun r => r ^ 2 / 4 - r) (fun _ => 1) (fun r hr => by simp only [pe]; positivity) (by simp [pe]) (by simp [pe]) (by simp) (by by_pieces)
  --> k : pe [-3, 3] 0 / pe [3, 7, 8, 2] 0 * (∫ (r : ℝ) in 0..R, r ^ 2 * rexp (-r) * u r) ^ 2 ≤ q1 (fun r => r ^ 2 / 4 - r) u u' R
  refine le_trans (le_trans (le_of_eq ?_) (mul_le_mul_of_nonneg_left k (by positivity))) h1
  --> ⊢ … = 4 * π * (pe [-3, 3] 0 / pe [3, 7, 8, 2] 0 * (∫ (r : ℝ) in 0..R, r ^ 2 * rexp (-r) * u r) ^ 2)
  rw [orb_overlap, h2, div_pow, sq_sqrt pi_pos.le]; simp only [pe]; field_simp; /-> ⊢ -(… * (3 + 0 * (7 + 0 * (8 + 0 * (2 + 0 ^ 2))))) = (∫ (r : ℝ) in 0..R, r ^ 2 * rexp (-r) * u r) ^ 2 * (-3 + 0 * (3 + 0 ^ 2)) -/ ring

set_option maxRecDepth 10000 in
set_option maxHeartbeats 4000000 in
/-- The screened nucleus binds nothing that is orthogonal to the 1s orbital. -/
theorem screened {F : Space → ℝ} (hF : C1c F) (h0 : ∫ x, orb x * F x = 0) : 0 ≤ q3 (fun r => 51 / 50 * Ueff r - 1 / r) F := by
  obtain ⟨u, u', R, hu, h1, h2⟩ := to_radial hF (V := fun r => 51 / 50 * Ueff r - 1 / r) (w := fun r => 51 / 50 * r ^ 2 * Ueff r - r)
    (by fun_prop) (by fun_prop) (fun r hr => by field_simp) fun u u' R hu =>
    le_trans (by simp [pe]) (riccati hu (by fun_prop) [0, -293 / 100, 159 / 100, 4 / 5] [] [] [8, 2, 1]
      (fun r => 51 / 25 * (r + 1) * r ^ 4 + (3 / 4 - r) * Uden r) Uden (fun r hr => by simp only [pe]; positivity) (by simp [pe]) (by simp [pe])
      (fun r _ => ⟨Uden_pos r, by have := Uden_pos r; unfold Ueff; field_simp; ring⟩) (by by_pieces))
  --> u u' : ℝ → ℝ;  R : ℝ;  hu : Radial u u' R
  --> h1 : 4 * π * q1 (fun r => 51 / 50 * r ^ 2 * Ueff r - r) u u' R ≤ q3 (fun r => 51 / 50 * Ueff r - 1 / r) F
  --> h2 : ∫ (x : Space), rexp (-‖x‖) * F x = 4 * π * ∫ (r : ℝ) in 0..R, r ^ 2 * rexp (-r) * u r
  have k := riccati (w := fun r => 51 / 50 * r ^ 2 * Ueff r - r) hu (by fun_prop) [0, 36 / 1000, 563 / 1000, 2083 / 1000, 3466 / 1000, 4673 / 1000]
    [0, -795 / 1000, 141 / 100, -4045 / 1000] [-7423 / 1000, 4308 / 1000] [1, 4, 6, 4, 1]
    (fun r => 51 / 25 * (r + 1) * r ^ 4 - r * Uden r) Uden (fun r hr => by simp only [pe]; positivity) (by simp [pe]) (by simp [pe])
    (fun r _ => ⟨Uden_pos r, by have := Uden_pos r; unfold Ueff; field_simp; ring⟩) (by by_pieces)
  --> k : pe [-7423 / 1000, 4308 / 1000] 0 / pe [1, 4, 6, 4, 1] 0 * (∫ (r : ℝ) in 0..R, r ^ 2 * rexp (-r) * u r) ^ 2 ≤ q1 (fun r => 51 / 50 * r ^ 2 * Ueff r - r) u u' R
  rw [orb_overlap, h2] at h0
  --> h0 : (4 * π * ∫ (r : ℝ) in 0..R, r ^ 2 * rexp (-r) * u r) / √π = 0
  have h3 : ∫ r in 0..R, r ^ 2 * exp (-r) * u r = 0 := by simpa [(sqrt_pos.2 pi_pos).ne'] using h0
  exact le_trans (mul_nonneg (by positivity) (by simpa [h3] using k)) h1

/-! ## At coupling 1.02, nothing orthogonal to 1s² is bound (after R. N. Hill) -/

abbrev X := Space × Space

instance : (volume : Measure X).IsAddHaarMeasure := Measure.prod.instIsAddHaarMeasure _ _

def e6 : Fin 3 ⊕ Fin 3 → X | .inl k => (e3 k, 0) | .inr k => (0, e3 k)

def pd (i : Fin 3 ⊕ Fin 3) (f : X → ℝ) (x : X) : ℝ := fderiv ℝ f x (e6 i)

def pot (c : ℝ) (x : X) : ℝ := 1 / 2 - 1 / ‖x.1‖ - 1 / ‖x.2‖ + c * (1 / ‖x.1 - x.2‖)

/-- The energy above threshold, in units in which the charge is 1 and the repulsion is `c / r₁₂`. -/
def form (c : ℝ) (f g : X → ℝ) : ℝ := (∑ i, 1 / 2 * ∫ x, pd i f x * pd i g x) + ∫ x, pot c x * f x * g x

lemma of_lint {α} [MeasurableSpace α] {μ : Measure α} {f : α → ℝ} {v : ℝ} (hf : Measurable f) (h0 : ∀ᵐ x ∂μ, 0 ≤ f x)
    (hv : 0 ≤ v) (h : ∫⁻ x, .ofReal (f x) ∂μ = .ofReal v) : Integrable f μ ∧ ∫ x, f x ∂μ = v :=
  ⟨⟨hf.aestronglyMeasurable, (hasFiniteIntegral_iff_ofReal h0).2 (h ▸ ENNReal.ofReal_lt_top)⟩, by
    --> ⊢ ∫ (x : α), f x ∂μ = v
    rw [integral_eq_lintegral_of_nonneg_ae h0 hf.aestronglyMeasurable, h, ENNReal.toReal_ofReal hv]⟩

lemma lint_gamma (n : ℕ) {a : ℝ} (ha : 0 < a) :
    ∫⁻ r in Ioi 0, .ofReal (r ^ n * exp (-(a * r))) = .ofReal (n.factorial / a ^ (n + 1)) := …  -- left out, as it's proved elsewhere

lemma lint_ftc {F f : ℝ → ℝ} {a b : ℝ} (hab : a ≤ b) (hF : Continuous F) (h : ∀ t ∈ Ioo a b, HasDerivAt F (f t) t)
    (h0 : ∀ t ∈ Ioo a b, 0 ≤ f t) : ∫⁻ t in Ioo a b, .ofReal (f t) = .ofReal (F b - F a) := by
  have i := intervalIntegral.integrableOn_deriv_of_nonneg hF.continuousOn h h0
  --> i : IntegrableOn f (Ioc a b) volume
  rw [← intervalIntegral.integral_eq_sub_of_hasDerivAt_of_le hab hF.continuousOn h ((intervalIntegrable_iff_integrableOn_Ioc_of_le hab).2 i),
    intervalIntegral.integral_of_le hab, integral_Ioc_eq_integral_Ioo, ofReal_integral_eq_lintegral_ofReal (i.mono_set Ioo_subset_Ioc_self)]
  --> ⊢ 0 ≤ᵐ[volume.restrict (Ioo a b)] f
  exact (ae_restrict_mem measurableSet_Ioo).mono h0

lemma lint_radial {g : ℝ → ENNReal} (hg : Measurable g) :
    ∫⁻ x : Space, g ‖x‖ = .ofReal (4 * π) * ∫⁻ r in Ioi 0, .ofReal (r ^ 2) * g r := by
  rw [lint_sph _ (by fun_prop), ← lintegral_const_mul' _ _ ENNReal.ofReal_ne_top]
  --> ⊢ ∫⁻ (r : ℝ) in Ioi 0, ∫⁻ (θ : ℝ) in Ioo 0 π, ∫⁻ (φ : ℝ) in Ioo (-π) π, ENNReal.ofReal (r ^ 2 * sin θ) * g ‖sph r θ φ‖ = ∫⁻ (a : ℝ) in Ioi 0, ENNReal.ofReal (4 * π) * (ENNReal.ofReal (a ^ 2) * g a)
  refine setLIntegral_congr_fun measurableSet_Ioi fun r (hr : 0 < r) => ?_
  --> r : ℝ;  hr : 0 < r  ⊢ … = ENNReal.ofReal (4 * π) * (ENNReal.ofReal (r ^ 2) * g r)
  simp only [norm_sph hr.le, setLIntegral_const, volume_Ioo]
  --> ⊢ ∫⁻ (θ : ℝ) in Ioo 0 π, ENNReal.ofReal (r ^ 2 * sin θ) * g r * ENNReal.ofReal (π - -π) = …
  rw [lintegral_mul_const _ (by fun_prop), lintegral_mul_const _ (by fun_prop),
    lint_ftc (F := fun t => r ^ 2 * -cos t) pi_pos.le (by fun_prop) (fun t _ => by simpa using ((hasDerivAt_cos t).fun_neg.const_mul (r ^ 2)))
      (fun t ht => by have := sin_pos_of_mem_Ioo ht; positivity), mul_right_comm, ← mul_assoc,
    ← ENNReal.ofReal_mul' (by linarith [pi_pos]), ← ENNReal.ofReal_mul (by positivity)]
  --> ⊢ ENNReal.ofReal ((r ^ 2 * -cos π - r ^ 2 * -cos 0) * (π - -π)) * g r = ENNReal.ofReal (4 * π * r ^ 2) * g r
  congr 2; simp; /-> ⊢ (r ^ 2 + r ^ 2) * (π + π) = 4 * π * r ^ 2 -/ ring

/-- `f` is integrable, with integral `v`. -/
def HasInt {α} [MeasureSpace α] (f : α → ℝ) (v : ℝ) : Prop := Integrable f ∧ ∫ x, f x = v

section
variable {α : Type} [MeasureSpace α] {f g : α → ℝ} {u v : ℝ}
lemma HasInt.of (h : Integrable f) : HasInt f (∫ x, f x) := ⟨h, rfl⟩
lemma HasInt.add (h : HasInt f u) (k : HasInt g v) : HasInt (fun x => f x + g x) (u + v) :=
  ⟨h.1.add k.1, by rw [integral_add h.1 k.1, h.2, k.2]⟩
lemma HasInt.mul (c : ℝ) (h : HasInt f u) : HasInt (fun x => c * f x) (c * u) :=
  ⟨h.1.const_mul c, by rw [integral_const_mul, h.2]⟩
lemma HasInt.ae (h : HasInt f u) (k : ∀ᵐ x, f x = g x) (e : u = v) : HasInt g v :=
  ⟨h.1.congr k, by rw [← integral_congr_ae k, h.2, e]⟩
lemma HasInt.congr (h : HasInt f u) (k : ∀ x, f x = g x) (e : u = v) : HasInt g v := h.ae (.of_forall k) e
lemma HasInt.le (h : HasInt f u) (k : HasInt g v) (l : ∀ᵐ x, f x ≤ g x) : u ≤ v := by
  rw [← h.2, ← k.2]; exact integral_mono_ae h.1 k.1 l
lemma HasInt.nonneg (h : HasInt f u) (l : ∀ᵐ x, 0 ≤ f x) : 0 ≤ u := h.2 ▸ integral_nonneg_of_ae l
lemma HasInt.sum {ι} (s : Finset ι) {f : ι → α → ℝ} {u : ι → ℝ} (h : ∀ i ∈ s, HasInt (f i) (u i)) :
    HasInt (fun x => ∑ i ∈ s, f i x) (∑ i ∈ s, u i) :=
  ⟨integrable_finsetSum s fun i hi => (h i hi).1, by
    rw [integral_finsetSum s fun i hi => (h i hi).1]; exact Finset.sum_congr rfl fun i hi => (h i hi).2⟩
end

lemma HasInt.fst {f : X → ℝ} {u : ℝ} (h : HasInt f u) : HasInt (fun x => ∫ y, f (x, y)) u :=
  ⟨h.1.integral_prod_left, (integral_prod f h.1).symm.trans h.2⟩
lemma HasInt.snd {f : X → ℝ} {u : ℝ} (h : HasInt f u) : HasInt (fun y => ∫ x, f (x, y)) u :=
  ⟨h.1.integral_prod_right, (integral_prod_symm f h.1).symm.trans h.2⟩
lemma HasInt.swap {f : X → ℝ} {u : ℝ} (h : HasInt f u) : HasInt (fun x : X => f x.swap) u :=
  ⟨h.1.swap, (integral_prod_swap f).trans h.2⟩

lemma moment (n : ℕ) {a : ℝ} (ha : 0 < a) :
    HasInt (fun x : Space => ‖x‖ ^ n * exp (-(a * ‖x‖)) / ‖x‖ ^ 2) (4 * π * (n.factorial / a ^ (n + 1))) := by
  refine of_lint (by fun_prop) (.of_forall fun x => by positivity) (by positivity) ?_
  --> ⊢ ∫⁻ (x : Space), ENNReal.ofReal (‖x‖ ^ n * rexp (-(a * ‖x‖)) / ‖x‖ ^ 2) = ENNReal.ofReal …
  rw [lint_radial (g := fun r => .ofReal (r ^ n * exp (-(a * r)) / r ^ 2)) (by fun_prop),
    ENNReal.ofReal_mul (p := 4 * π) (by positivity), ← lint_gamma n ha]
  --> ⊢ ENNReal.ofReal (4 * π) * ∫⁻ (r : ℝ) in Ioi 0, ENNReal.ofReal (r ^ 2) * ENNReal.ofReal (r ^ n * rexp (-(a * r)) / r ^ 2) = ENNReal.ofReal (4 * π) * ∫⁻ (r : ℝ) in Ioi 0, ENNReal.ofReal (r ^ n * rexp (-(a * r)))
  congr 1
  --> ⊢ ∫⁻ (r : ℝ) in Ioi 0, ENNReal.ofReal (r ^ 2) * ENNReal.ofReal (r ^ n * rexp (-(a * r)) / r ^ 2) = ∫⁻ (r : ℝ) in Ioi 0, ENNReal.ofReal (r ^ n * rexp (-(a * r)))
  refine setLIntegral_congr_fun measurableSet_Ioi fun r (hr : 0 < r) => ?_
  --> r : ℝ;  hr : 0 < r
  --> ⊢ ENNReal.ofReal (r ^ 2) * ENNReal.ofReal (r ^ n * rexp (-(a * r)) / r ^ 2) = ENNReal.ofReal (r ^ n * rexp (-(a * r)))
  rw [← ENNReal.ofReal_mul (by positivity)]; congr 1; /-> ⊢ r ^ 2 * (r ^ n * rexp (-(a * r)) / r ^ 2) = r ^ n * rexp (-(a * r)) -/ field_simp

lemma ae_ne3 (y : Space) : ∀ᵐ x : Space, 0 < ‖x - y‖ := by
  filter_upwards [Measure.ae_ne volume y] with x hx using norm_sub_pos_iff.2 hx

lemma ae_pos3 : ∀ᵐ x : Space, 0 < ‖x‖ := by simpa only [sub_zero] using ae_ne3 0

lemma orb_moment (n : ℕ) : HasInt (fun x => ‖x‖ ^ n * orb x ^ 2) ((n + 2).factorial / 2 ^ (n + 1)) := by
  refine ((moment (n + 2) two_pos).mul (1 / π)).ae ?_ (by field_simp; /-> ⊢ 4 * 2 ^ (n + 1) = 2 ^ (n + 2 + 1) -/ ring)
  --> ⊢ ∀ᵐ (x : Space), 1 / π * (‖x‖ ^ (n + 2) * rexp (-(2 * ‖x‖)) / ‖x‖ ^ 2) = ‖x‖ ^ n * orb x ^ 2
  filter_upwards [ae_pos3] with x hx
  --> x : Space;  hx : 0 < ‖x‖
  rw [orb, div_pow, sq_sqrt pi_pos.le, ← exp_nat_mul]; push_cast; field_simp; /-> ⊢ ‖x‖ ^ (n + 2) = ‖x‖ ^ 2 * ‖x‖ ^ n -/ ring

lemma orb_sq : HasInt (fun x => orb x ^ 2) 1 := by simpa using orb_moment 0

lemma orb_int : Integrable orb := by
  refine (((moment 2 one_pos).mul (1 / √π)).ae ?_ rfl).1
  --> ⊢ ∀ᵐ (x : Space), 1 / √π * (‖x‖ ^ 2 * rexp (-(1 * ‖x‖)) / ‖x‖ ^ 2) = orb x
  filter_upwards [ae_pos3] with x hx
  --> x : Space;  hx : 0 < ‖x‖
  rw [orb]; /-> ⊢ 1 / √π * (‖x‖ ^ 2 * rexp (-(1 * ‖x‖)) / ‖x‖ ^ 2) = rexp (-‖x‖) / √π -/ field_simp

@[fun_prop] lemma orb_cont : Continuous orb := by unfold orb; fun_prop

/-- `V` is integrable against every continuous function with compact support. -/
def Loc {α} [TopologicalSpace α] [MeasureSpace α] (V : α → ℝ) : Prop := ∀ f, CC f → Integrable fun x => V x * f x

section
variable {α : Type} [NormedAddCommGroup α] {f g V U : α → ℝ}
lemma CC.mul (h : CC f) (k : Continuous g) : CC fun x => g x * f x := ⟨k.mul h.1, h.2.mul_left⟩
lemma CC.sq (h : CC f) : CC fun x => f x ^ 2 := by simpa only [pow_two] using h.mul h.1
lemma CC.sub (h : CC f) (k : CC g) : CC fun x => f x - g x := ⟨h.1.sub k.1, h.2.sub k.2⟩
variable [MeasureSpace α]
lemma Loc.add (h : Loc V) (k : Loc U) : Loc fun x => V x + U x := fun f hf => by
  --> ⊢ Integrable (fun x => (fun x => V x + U x) x * f x) volume
  simp only [add_mul]; /-> ⊢ Integrable (fun x => V x * f x + U x * f x) volume -/ exact (h f hf).add (k f hf)
lemma Loc.sub (h : Loc V) (k : Loc U) : Loc fun x => V x - U x := fun f hf => by
  --> ⊢ Integrable (fun x => (fun x => V x - U x) x * f x) volume
  simp only [sub_mul]; /-> ⊢ Integrable (fun x => V x * f x - U x * f x) volume -/ exact (h f hf).sub (k f hf)
lemma Loc.mul (c : ℝ) (h : Loc V) : Loc fun x => c * V x := fun f hf => by
  --> ⊢ Integrable (fun x => (fun x => c * V x) x * f x) volume
  simp only [mul_assoc]; /-> ⊢ Integrable (fun x => c * (V x * f x)) volume -/ exact (h f hf).const_mul c
variable [BorelSpace α]
lemma Loc.of (hg : Continuous g) (h0 : ∀ x, g x ≠ 0) (h : Integrable fun x => V x * g x) : Loc V := fun f hf => by
  --> ⊢ Integrable (fun x => V x * f x) volume
  have k := hf.mul (hg.inv₀ h0)
  --> k : CC fun x => g⁻¹ x * f x
  obtain ⟨C, hC⟩ := k.1.bounded_above_of_compact_support k.2
  --> C : ℝ;  hC : ∀ (x : α), ‖g⁻¹ x * f x‖ ≤ C
  refine (h.mul_bdd k.1.aestronglyMeasurable (.of_forall hC)).congr (.of_forall fun x => ?_)
  --> x : α  ⊢ (fun x => V x * g x * (g⁻¹ x * f x)) x = (fun x => V x * f x) x
  have := h0 x
  --> this : g x ≠ 0
  simp only [Pi.inv_apply]; /-> ⊢ V x * g x * ((g x)⁻¹ * f x) = V x * f x -/ field_simp
variable [IsFiniteMeasureOnCompacts (volume : Measure α)]
lemma CC.int (h : CC f) : Integrable f := h.1.integrable_of_hasCompactSupport h.2
lemma Loc.cont (h : Continuous V) : Loc V := fun _ hf => (hf.mul h).int
end

lemma yukawa : Integrable fun x : Space => 1 / ‖x‖ * exp (-‖x‖) := by
  refine ((moment 1 one_pos).ae ?_ rfl).1
  --> ⊢ ∀ᵐ (x : Space), ‖x‖ ^ 1 * rexp (-(1 * ‖x‖)) / ‖x‖ ^ 2 = 1 / ‖x‖ * rexp (-‖x‖)
  filter_upwards [ae_pos3] with x hx
  --> x : Space;  hx : 0 < ‖x‖
  field_simp

lemma int_shear {f g : Space → ℝ} (hf : Integrable f) (hg : Integrable g) : Integrable fun x : X => f (x.1 - x.2) * g x.2 :=
  (measurePreserving_sub_prod volume volume).integrable_comp_of_integrable (hf.mul_prod hg)

lemma loc0 : Loc fun x : Space => 1 / ‖x‖ := .of (by fun_prop) (fun _ => exp_ne_zero _) yukawa
lemma orb_ne (x) : orb x ≠ 0 := by unfold orb; /-> ⊢ rexp (-‖x‖) / √π ≠ 0 -/ positivity
lemma loc1 : Loc fun x : X => 1 / ‖x.1‖ := .of (g := fun x => exp (-‖x.1‖) * orb x.2) (by fun_prop)
  (by simp [orb_ne]) ((yukawa.mul_prod orb_int).congr (.of_forall fun x => by ring))
lemma loc2 : Loc fun x : X => 1 / ‖x.2‖ := .of (g := fun x => exp (-‖x.2‖) * orb x.1) (by fun_prop)
  (by simp [orb_ne]) ((orb_int.mul_prod yukawa).congr (.of_forall fun x => by ring))
lemma loc12 : Loc fun x : X => 1 / ‖x.1 - x.2‖ := .of (g := fun x => exp (-‖x.1 - x.2‖) * orb x.2) (by fun_prop)
  (by simp [orb_ne]) ((int_shear yukawa orb_int).congr (.of_forall fun x => by ring))
lemma loc_pot (c : ℝ) : Loc (pot c) := (((Loc.cont continuous_const).sub loc1).sub loc2).add (loc12.mul c)

lemma CC.left {f : X → ℝ} (h : CC f) (y : Space) : CC fun x => f (x, y) :=
  ⟨by have := h.1; fun_prop, .intro (h.2.image continuous_fst) fun x hx =>
    image_eq_zero_of_notMem_tsupport fun k => hx ⟨_, k, rfl⟩⟩
lemma CC.right {f : X → ℝ} (h : CC f) (x : Space) : CC fun y => f (x, y) :=
  ⟨by have := h.1; fun_prop, .intro (h.2.image continuous_snd) fun y hy =>
    image_eq_zero_of_notMem_tsupport fun k => hy ⟨_, k, rfl⟩⟩

/-- The amplitude for the first electron to be in the 1s orbital. -/
def proj (f : X → ℝ) (y : Space) : ℝ := ∫ x, orb x * f (x, y)

lemma CC.hasProj {f : X → ℝ} (h : CC f) (y : Space) : HasInt (fun x => orb x * f (x, y)) (proj f y) :=
  .of ((h.left y).mul orb_cont).int

lemma CC.proj {f : X → ℝ} (h : CC f) : CC (proj f) := by
  obtain ⟨C, hC⟩ := h.1.bounded_above_of_compact_support h.2
  --> C : ℝ;  hC : ∀ (x : X), ‖f x‖ ≤ C
  have := h.1
  --> this : Continuous f
  refine ⟨continuous_of_dominated (bound := fun x => ‖orb x‖ * C) (fun y => (h.hasProj y).1.1)
    (fun y => .of_forall fun x => by rw [norm_mul]; gcongr; exact hC _) (orb_int.norm.mul_const C) (.of_forall fun x => by fun_prop),
    .intro (h.2.image continuous_snd) fun y hy => ?_⟩
  --> y : Space;  hy : y ∉ Prod.snd '' tsupport f  ⊢ _root_.proj f y = 0
  have z (x) : f (x, y) = 0 := image_eq_zero_of_notMem_tsupport fun k => hy ⟨_, k, rfl⟩
  simp [_root_.proj, z]

def Test (f : X → ℝ) : Prop := ContDiff ℝ 1 f ∧ HasCompactSupport f

lemma Test.cc {f : X → ℝ} (h : Test f) : CC f := ⟨h.1.continuous, h.2⟩
lemma Test.pd {f : X → ℝ} (h : Test f) (i) : CC (pd i f) :=
  ⟨(h.1.continuous_fderiv one_ne_zero).clm_apply continuous_const, h.2.fderiv_apply ℝ _⟩

lemma Test.slice {f : X → ℝ} (h : Test f) (x y : Space) :
    HasFDerivAt (fun y => f (x, y)) ((fderiv ℝ f (x, y)).comp (.inr ℝ _ _)) y :=
  (h.1.differentiable one_ne_zero _).hasFDerivAt.comp y (hasFDerivAt_prodMk_right x y)

lemma Test.proj_deriv {f : X → ℝ} (h : Test f) : C1c (proj f) ∧ ∀ k, d3 k (proj f) = proj (_root_.pd (.inr k) f) := by
  have c := h.1.continuous_fderiv one_ne_zero
  --> c : Continuous (fderiv ℝ f)
  have c' : Continuous fun x => (fderiv ℝ f x).comp (.inr ℝ Space Space) := c.clm_comp continuous_const
  obtain ⟨C, hC⟩ := c'.bounded_above_of_compact_support ((h.2.fderiv ℝ).comp_left (g := fun L : X →L[ℝ] ℝ => L.comp (.inr ℝ Space Space)) (by simp))
  --> C : ℝ;  hC : ∀ (x : X), ‖fderiv ℝ f x ∘SL ContinuousLinearMap.inr ℝ Space Space‖ ≤ C
  have m (y) : AEStronglyMeasurable (fun x => orb x • (fderiv ℝ f (x, y)).comp (.inr ℝ Space Space)) volume :=
    (orb_cont.smul (c'.comp (by fun_prop))).aestronglyMeasurable
  have b (x y) : ‖orb x • (fderiv ℝ f (x, y)).comp (.inr ℝ Space Space)‖ ≤ ‖orb x‖ * C := by rw [norm_smul]; gcongr; /-> ⊢ ‖fderiv ℝ f (x, y) ∘SL ContinuousLinearMap.inr ℝ Space Space‖ ≤ C -/ exact hC _
  have d (y) : HasFDerivAt (proj f) (∫ x, orb x • (fderiv ℝ f (x, y)).comp (.inr ℝ Space Space)) y :=
    hasFDerivAt_integral_of_dominated_of_fderiv_le (F' := fun y x => orb x • (fderiv ℝ f (x, y)).comp (.inr ℝ Space Space))
      univ_mem (.of_forall fun y => (h.cc.hasProj y).1.1) (h.cc.hasProj y).1 (m y)
      (.of_forall fun x y _ => b x y) (orb_int.norm.mul_const C) (.of_forall fun x y _ => (h.slice x y).const_mul _)
  have e (k) : d3 k (proj f) = proj (_root_.pd (.inr k) f) := by
    ext y
    --> y : Space  ⊢ d3 k (proj f) y = proj (_root_.pd (Sum.inr k) f) y
    rw [d3, (d y).fderiv, ContinuousLinearMap.integral_apply ((orb_int.norm.mul_const C).mono' (m y) (.of_forall fun x => b x y))]
    --> ⊢ ∫ (x : Space), (orb x • fderiv ℝ f (x, y) ∘SL ContinuousLinearMap.inr ℝ Space Space) (e3 k) = proj (_root_.pd (Sum.inr k) f) y
    rfl
  exact ⟨⟨fun y => (d y).differentiableAt, h.cc.proj.2, fun k => e k ▸ (h.pd _).proj.1⟩, e⟩

lemma pythagoras {f : X → ℝ} (h : CC f) {V : Space → ℝ} (l3 : Loc V) (l6 : Loc fun x : X => V x.2) :
    HasInt (fun x : X => V x.2 * (f x - orb x.1 * proj f x.2) ^ 2) ((∫ x : X, V x.2 * f x ^ 2) - ∫ y, V y * proj f y ^ 2) := by
  have c := h.proj.1
  --> c : Continuous (proj f)
  have i := l6 _ (h.mul (g := fun x => proj f x.2 * orb x.1) (by fun_prop))
  --> i : Integrable (fun x => (fun x => V x.2) x * (proj f x.2 * orb x.1 * f x)) volume
  have a : HasInt _ (∫ y, V y * proj f y ^ 2) := ⟨i, by
    --> ⊢ ∫ (x : X), (fun x => V x.2) x * (proj f x.2 * orb x.1 * f x) = ∫ (y : Space), V y * proj f y ^ 2
    rw [← (HasInt.of i).snd.2]; simp only [mul_assoc, integral_const_mul, pow_two]; /-> ⊢ ∫ (x : Space), V x * (proj f x * ∫ (a : Space), orb a * f (a, x)) = ∫ (y : Space), V y * (proj f y * proj f y) -/ rfl⟩
  --> a : HasInt (fun x => (fun x => V x.2) x * (proj f x.2 * orb x.1 * f x)) (∫ (y : Space), V y * proj f y ^ 2)
  have b : HasInt (fun x : X => orb x.1 ^ 2 * (V x.2 * proj f x.2 ^ 2)) (∫ y, V y * proj f y ^ 2) :=
    ⟨orb_sq.1.mul_prod (l3 _ h.proj.sq), (integral_prod_mul (fun x => orb x ^ 2) fun y => V y * proj f y ^ 2).trans (by rw [orb_sq.2, one_mul])⟩
  exact (((HasInt.of (l6 _ h.sq)).add (a.mul (-2))).add b).congr (fun x => by ring) (by ring)

lemma orb_odd (y : Space) (n : ℕ) : HasInt (fun x => inner ℝ x y * (‖x‖ ^ n * orb x ^ 2)) 0 := by
  refine ⟨((orb_moment (n + 1)).1.const_mul ‖y‖).mono' (by fun_prop) (.of_forall fun x => ?_), ?_⟩
  --> x : Space  ⊢ ‖inner ℝ x y * (‖x‖ ^ n * orb x ^ 2)‖ ≤ ‖y‖ * (‖x‖ ^ (n + 1) * orb x ^ 2)
  · rw [norm_mul, norm_of_nonneg (r := _ * _) (by positivity)]
    --> ⊢ ‖inner ℝ x y‖ * (‖x‖ ^ n * orb x ^ 2) ≤ ‖y‖ * (‖x‖ ^ (n + 1) * orb x ^ 2)
    exact (mul_le_mul_of_nonneg_right (norm_inner_le_norm x y) (by positivity)).trans (le_of_eq (by ring))
  --> ⊢ ∫ (x : Space), (fun x => inner ℝ x y * (‖x‖ ^ n * orb x ^ 2)) x = 0
  · have := integral_neg_eq_self (fun x => inner ℝ x y * (‖x‖ ^ n * orb x ^ 2)) volume
    --> this : ∫ (x : Space), inner ℝ (-x) y * (‖-x‖ ^ n * orb (-x) ^ 2) = ∫ (x : Space), inner ℝ x y * (‖x‖ ^ n * orb x ^ 2)
    simp only [inner_neg_left, norm_neg, neg_mul, integral_neg, orb] at this ⊢
    --> this : -∫ (a : Space), inner ℝ a y * (‖a‖ ^ n * (rexp (-‖a‖) / √π) ^ 2) = ∫ (x : Space), inner ℝ x y * (‖x‖ ^ n * (rexp (-‖x‖) / √π) ^ 2)
    --> ⊢ ∫ (x : Space), inner ℝ x y * (‖x‖ ^ n * (rexp (-‖x‖) / √π) ^ 2) = 0
    linarith

/-- The share of the repulsion that goes to the second electron. -/
def share (x : X) : ℝ := ‖x.2‖ ^ 2 / (‖x.1‖ ^ 2 + ‖x.2‖ ^ 2)

lemma share_int {f : X → ℝ} (h : CC f) : Integrable fun x => share x * (1 / ‖x.1 - x.2‖ * f x ^ 2) :=
  (loc12 _ h.sq).bdd_mul (c := 1) (Measurable.aestronglyMeasurable (by unfold share; fun_prop)) (.of_forall fun x => by
    --> ⊢ ‖share x‖ ≤ 1
    rw [share, norm_of_nonneg (by positivity)]; /-> ⊢ ‖x.2‖ ^ 2 / (‖x.1‖ ^ 2 + ‖x.2‖ ^ 2) ≤ 1 -/ exact div_le_one_of_le₀ (le_add_of_nonneg_left (by positivity)) (by positivity))

lemma repulsion {f : X → ℝ} (h : CC f) : ∫ y, Ueff ‖y‖ * proj f y ^ 2 ≤ ∫ x, share x * (1 / ‖x.1 - x.2‖ * f x ^ 2) := by
  refine (HasInt.of (h.proj.sq.mul (by fun_prop)).int).le (HasInt.of (share_int h)).snd ?_
  --> ⊢ ∀ᵐ (x : Space), Ueff ‖x‖ * proj f x ^ 2 ≤ ∫ (x_1 : Space), share (x_1, x) * (1 / ‖(x_1, x).1 - (x_1, x).2‖ * f (x_1, x) ^ 2)
  filter_upwards [(share_int h).prod_left_ae, ae_pos3] with y hi hy
  --> y : Space;  hi : Integrable (fun x => share (x, y) * (1 / ‖x - y‖ * f (x, y) ^ 2)) volume
  --> hy : 0 < ‖y‖  ⊢ Ueff ‖y‖ * proj f y ^ 2 ≤ ∫ (x : Space), share (x, y) * (1 / ‖x - y‖ * f (x, y) ^ 2)
  have hU := Uden_pos ‖y‖
  --> hU : 0 < Uden ‖y‖
  have m : HasInt (fun x => orb x ^ 2 * ((‖x‖ ^ 2 + ‖y‖ ^ 2) * (‖x - y‖ ^ 2 + (‖y‖ + 1) ^ 2))) (Uden ‖y‖) :=
    (((((orb_moment 4).add ((orb_moment 2).mul (2 * ‖y‖ ^ 2 + (‖y‖ + 1) ^ 2))).add (orb_sq.mul (‖y‖ ^ 2 * (‖y‖ ^ 2 + (‖y‖ + 1) ^ 2)))).add
      ((orb_odd y 2).mul (-2))).add ((orb_odd y 0).mul (-2 * ‖y‖ ^ 2))).congr (fun x => by rw [norm_sub_sq_real]; /-> x : Space  ⊢ ‖x‖ ^ 4 * orb x ^ 2 + (2 * ‖y‖ ^ 2 + (‖y‖ + 1) ^ 2) * (‖x‖ ^ 2 * orb x ^ 2) + ‖y‖ ^ 2 * (‖y‖ ^ 2 + (‖y‖ + 1) ^ 2) * orb x ^ 2 + -2 * (inner ℝ x y * (‖x‖ ^ 2 * orb x ^ 2)) + -2 * ‖y‖ ^ 2 * (inner ℝ x y * (‖x‖ ^ 0 * orb x ^ 2)) = orb x ^ 2 * ((‖x‖ ^ 2 + ‖y‖ ^ 2) * (‖x‖ ^ 2 - 2 * inner ℝ x y + ‖y‖ ^ 2 + (‖y‖ + 1) ^ 2)) -/ ring)
      (by norm_num [Uden, Nat.factorial]; /-> ⊢ 45 / 2 + (2 * ‖y‖ ^ 2 + (‖y‖ + 1) ^ 2) * 3 + ‖y‖ ^ 2 * (‖y‖ ^ 2 + (‖y‖ + 1) ^ 2) = 2 * ‖y‖ ^ 4 + 2 * ‖y‖ ^ 3 + 10 * ‖y‖ ^ 2 + 6 * ‖y‖ + 51 / 2 -/ ring)
  obtain ⟨a, ha⟩ : ∃ a, a = Ueff ‖y‖ * proj f y := ⟨_, rfl⟩
  refine le_trans (le_of_eq ?_) ((((h.hasProj y).mul (2 * a)).add (m.mul (-a ^ 2 / (2 * (‖y‖ + 1) * ‖y‖ ^ 2)))).le (.of hi) ?_)
  --> ⊢ Ueff ‖y‖ * proj f y ^ 2 = 2 * a * proj f y + -a ^ 2 / (2 * (‖y‖ + 1) * ‖y‖ ^ 2) * Uden ‖y‖
  · rw [ha, Ueff]; field_simp; /-> ⊢ proj f y ^ 2 = proj f y ^ 2 * (2 + -1) -/ ring
  --> ⊢ ∀ᵐ (x : Space), 2 * a * (orb x * f (x, y)) + -a ^ 2 / (2 * (‖y‖ + 1) * ‖y‖ ^ 2) * (orb x ^ 2 * ((‖x‖ ^ 2 + ‖y‖ ^ 2) * (‖x - y‖ ^ 2 + (‖y‖ + 1) ^ 2))) ≤ …
  filter_upwards [ae_ne3 y] with x hx
  --> x : Space;  hx : 0 < ‖x - y‖
  rw [← sub_nonneg, share]
  --> ⊢ 0 ≤ ‖(x, y).2‖ ^ 2 / (‖(x, y).1‖ ^ 2 + ‖(x, y).2‖ ^ 2) * (1 / ‖x - y‖ * f (x, y) ^ 2) - (2 * a * (orb x * f (x, y)) + …)
  refine le_of_le_of_eq (show 0 ≤ (‖y‖ ^ 2 * f (x, y) - a * orb x * ‖x - y‖ * (‖x‖ ^ 2 + ‖y‖ ^ 2)) ^ 2 / (‖y‖ ^ 2 * ‖x - y‖ * (‖x‖ ^ 2 + ‖y‖ ^ 2))
    + (a * orb x * (‖x - y‖ - ‖y‖ - 1)) ^ 2 * (‖x‖ ^ 2 + ‖y‖ ^ 2) / (2 * (‖y‖ + 1) * ‖y‖ ^ 2) by positivity) ?_
  --> ⊢ (‖y‖ ^ 2 * f (x, y) - a * orb x * ‖x - y‖ * (‖x‖ ^ 2 + ‖y‖ ^ 2)) ^ 2 / (‖y‖ ^ 2 * ‖x - y‖ * (‖x‖ ^ 2 + ‖y‖ ^ 2)) + (a * orb x * (‖x - y‖ - ‖y‖ - 1)) ^ 2 * (‖x‖ ^ 2 + ‖y‖ ^ 2) / (2 * (‖y‖ + 1) * ‖y‖ ^ 2) = …
  dsimp only; field_simp; /-> ⊢ … * 2 * (‖y‖ + 1) + a ^ 2 * orb x ^ 2 * ‖x - y‖ * (‖x‖ ^ 2 + ‖y‖ ^ 2) ^ 2 * (‖x - y‖ - ‖y‖ - 1) ^ 2 = ‖y‖ ^ 4 * f (x, y) ^ 2 * 2 * (‖y‖ + 1) - a * orb x * ‖x - y‖ * (‖x‖ ^ 2 + ‖y‖ ^ 2) * (‖y‖ ^ 2 * f (x, y) * 2 ^ 2 * (‖y‖ + 1) + -(a * orb x * (‖x‖ ^ 2 + ‖y‖ ^ 2) * (‖x - y‖ ^ 2 + (‖y‖ + 1) ^ 2))) -/ ring

lemma hill_half {f : X → ℝ} (h : Test f) (h0 : ∫ y, orb y * proj f y = 0) :
    1 / 4 * ((∫ y, proj f y ^ 2) - ∫ y, proj (fun x => f x.swap) y ^ 2) ≤ (∑ k, ∫ x, 1 / 2 * pd (.inr k) f x ^ 2) +
      (∫ x : X, (1 / 4 - 1 / ‖x.2‖) * f x ^ 2) + 51 / 50 * ∫ x, share x * (1 / ‖x.1 - x.2‖ * f x ^ 2) := by
  obtain ⟨c1, d1⟩ := h.proj_deriv
  --> c1 : C1c (proj f);  d1 : ∀ (k : Fin 3), d3 k (proj f) = proj (pd (Sum.inr k) f)
  have hs : CC fun x : X => f x.swap := ⟨h.cc.1.comp continuous_swap, h.2.comp_homeomorph (.prodComm _ _)⟩
  have A := (((HasInt.sum Finset.univ fun k _ => pythagoras (h.pd (.inr k)) (V := fun _ => 1 / 2) (.cont continuous_const) (.cont continuous_const)).add
    (pythagoras h.cc (V := fun y => 1 / 4 - 1 / ‖y‖) (.sub (.cont continuous_const) loc0) (.sub (.cont continuous_const) loc2))).fst.add
    ((HasInt.of hs.proj.sq.int).mul (1 / 4))).nonneg (.of_forall fun x => by
      --> x : Space
      --> ⊢ 0 ≤ (∫ (y : Space), ∑ i, 1 / 2 * (pd (Sum.inr i) f (x, y) - orb (x, y).1 * proj (pd (Sum.inr i) f) (x, y).2) ^ 2 + (1 / 4 - 1 / ‖(x, y).2‖) * (f (x, y) - orb (x, y).1 * proj f (x, y).2) ^ 2) + 1 / 4 * proj (fun x => f (Prod.swap x)) x ^ 2
      have d (y) := (h.slice x y).fun_sub ((c1.1 y).hasFDerivAt.const_mul (orb x))
      --> d : ∀ (y : Space), HasFDerivAt (fun i => f (x, i) - orb x * proj f i) (fderiv ℝ f (x, y) ∘SL ContinuousLinearMap.inr ℝ Space Space - orb x • fderiv ℝ (proj f) y) y
      have e (k) : d3 k (fun y => f (x, y) - orb x * proj f y) = fun y => pd (.inr k) f (x, y) - orb x * proj (pd (.inr k) f) y := by
        ext y; rw [d3, (d y).fderiv, ← d1]; /-> y : Space  ⊢ (fderiv ℝ f (x, y) ∘SL ContinuousLinearMap.inr ℝ Space Space - orb x • fderiv ℝ (proj f) y) (e3 k) = pd (Sum.inr k) f (x, y) - orb x * d3 k (proj f) y -/ rfl
      have g := hydrogen_gap (F := fun y => f (x, y) - orb x * proj f y) ⟨fun y => (d y).differentiableAt,
        ((h.cc.right x).sub (h.cc.proj.mul continuous_const)).2, fun k => e k ▸ (((h.pd _).right x).sub ((h.pd _).proj.mul continuous_const)).1⟩
      --> g : -(1 / 4 * (∫ (x_1 : Space), orb x_1 * (f (x, x_1) - orb x * proj f x_1)) ^ 2) ≤ q3 (fun r => 1 / 4 - 1 / r) fun y => f (x, y) - orb x * proj f y
      rw [(((hs.hasProj x).add (HasInt.mul (-orb x) ⟨(h.cc.proj.mul orb_cont).int, h0⟩)).congr
        (g := fun y => orb y * (f (x, y) - orb x * proj f y)) (fun y => by dsimp; ring) rfl).2] at g
      --> g : -(1 / 4 * (proj (fun x => f (Prod.swap x)) x + -orb x * 0) ^ 2) ≤ …
      simp only [q3, e] at g
      --> g : … ≤ ∫ (x_1 : Space), ∑ x_2, 1 / 2 * (pd (Sum.inr x_2) f (x, x_1) - orb x * proj (pd (Sum.inr x_2) f) x_1) ^ 2 + (1 / 4 - 1 / ‖x_1‖) * (f (x, x_1) - orb x * proj f x_1) ^ 2
      dsimp only; /-> ⊢ 0 ≤ (∫ (y : Space), ∑ i, 1 / 2 * (pd (Sum.inr i) f (x, y) - orb x * proj (pd (Sum.inr i) f) y) ^ 2 + (1 / 4 - 1 / ‖y‖) * (f (x, y) - orb x * proj f y) ^ 2) + … -/ linarith)
  --> A : 0 ≤ ∑ i, ((∫ (x : X), 1 / 2 * pd (Sum.inr i) f x ^ 2) - ∫ (y : Space), 1 / 2 * proj (pd (Sum.inr i) f) y ^ 2) + ((∫ (x : X), (1 / 4 - 1 / ‖x.2‖) * f x ^ 2) - ∫ (y : Space), (1 / 4 - 1 / ‖y‖) * proj f y ^ 2) + 1 / 4 * ∫ (x : Space), proj (fun x => f (Prod.swap x)) x ^ 2
  have B := screened c1 h0
  --> B : 0 ≤ q3 (fun r => 51 / 50 * Ueff r - 1 / r) (proj f)
  simp only [q3, d1] at B
  --> B : 0 ≤ ∫ (x : Space), ∑ x_1, 1 / 2 * proj (pd (Sum.inr x_1) f) x ^ 2 + (51 / 50 * Ueff ‖x‖ - 1 / ‖x‖) * proj f x ^ 2
  rw [(((((HasInt.sum Finset.univ fun k _ => .of ((h.pd (.inr k)).proj.sq.int.const_mul (1 / 2))).add
    (.of (Loc.sub (.cont (continuous_const (y := 1 / 4))) loc0 _ h.cc.proj.sq))).add ((HasInt.of h.cc.proj.sq.int).mul (-1 / 4))).add
    ((HasInt.of (h.cc.proj.sq.mul (g := fun y => Ueff ‖y‖) (by fun_prop)).int).mul (51 / 50))).congr
    (g := fun y => ∑ k, 1 / 2 * proj (pd (.inr k) f) y ^ 2 + (51 / 50 * Ueff ‖y‖ - 1 / ‖y‖) * proj f y ^ 2) (fun y => by ring) rfl).2] at B
  --> B : 0 ≤ (((∑ i, ∫ (x : Space), 1 / 2 * proj (pd (Sum.inr i) f) x ^ 2) + ∫ (x : Space), (fun x => 1 / 4 - 1 / ‖x‖) x * proj f x ^ 2) + -1 / 4 * ∫ (x : Space), proj f x ^ 2) + 51 / 50 * ∫ (x : Space), Ueff ‖x‖ * proj f x ^ 2
  rw [Finset.sum_sub_distrib] at A
  --> A : 0 ≤ ((∑ x, ∫ (x_1 : X), 1 / 2 * pd (Sum.inr x) f x_1 ^ 2) - ∑ x, ∫ (y : Space), 1 / 2 * proj (pd (Sum.inr x) f) y ^ 2) + … + …
  linarith [repulsion h.cc]

def Reg (x : X) : Prop := 0 < ‖x.1‖ ∧ 0 < ‖x.2‖ ∧ 0 < ‖x.1 - x.2‖

lemma reg_open : IsOpen {x | Reg x} := …  -- left out, as it's much like another proof

lemma ae_reg : ∀ᵐ x, Reg x := by
  refine (Measure.ae_prod_iff_ae_ae reg_open.measurableSet).2 ?_
  filter_upwards [ae_pos3] with x hx
  filter_upwards [ae_pos3, ae_ne3 x] with y hy h using ⟨hx, hy, by rwa [norm_sub_rev]⟩

theorem hill {f : X → ℝ} (h : Test f) (h0 : ∫ x : X, orb x.1 * orb x.2 * f x = 0) : 0 ≤ form (51 / 50) f f := by
  have hs : Test fun x : X => f x.swap := ⟨h.1.comp (ContinuousLinearEquiv.prodComm ℝ Space Space).contDiff, h.2.comp_homeomorph (.prodComm _ _)⟩
  have i : HasInt _ 0 := ⟨(h.cc.mul (by fun_prop)).int, h0⟩
  --> i : HasInt (fun x => orb x.1 * orb x.2 * f x) 0
  have A := hill_half h (by
    --> ⊢ ∫ (y : Space), orb y * proj f y = 0
    simp only [proj, ← integral_const_mul]; /-> ⊢ ∫ (y : Space) (a : Space), orb y * (orb a * f (a, y)) = 0 -/ exact (i.congr (g := fun x => orb x.2 * (orb x.1 * f x)) (fun x => by ring) rfl).snd.2)
  --> A : 1 / 4 * ((∫ (y : Space), proj f y ^ 2) - ∫ (y : Space), proj (fun x => f (Prod.swap x)) y ^ 2) ≤ ((∑ k, ∫ (x : X), 1 / 2 * pd (Sum.inr k) f x ^ 2) + ∫ (x : X), (1 / 4 - 1 / ‖x.2‖) * f x ^ 2) + 51 / 50 * ∫ (x : X), share x * (1 / ‖x.1 - x.2‖ * f x ^ 2)
  have B := hill_half hs (by
    --> ⊢ ∫ (y : Space), orb y * proj (fun x => f (Prod.swap x)) y = 0
    simp only [proj, ← integral_const_mul]; /-> ⊢ ∫ (y : Space) (a : Space), orb y * (orb a * f (a, y).swap) = 0 -/ exact (i.congr (g := fun x => orb x.1 * (orb x.2 * f x)) (fun x => by ring) rfl).fst.2)
  --> B : 1 / 4 * ((∫ (y : Space), proj (fun x => f (Prod.swap x)) y ^ 2) - ∫ (y : Space), proj (fun x => f (Prod.swap x).swap) y ^ 2) ≤ ((∑ k, ∫ (x : X), 1 / 2 * pd (Sum.inr k) (fun x => f (Prod.swap x)) x ^ 2) + ∫ (x : X), (1 / 4 - 1 / ‖x.2‖) * f (Prod.swap x) ^ 2) + 51 / 50 * ∫ (x : X), share x * (1 / ‖x.1 - x.2‖ * f (Prod.swap x) ^ 2)
  have e (k) : ∫ x, 1 / 2 * pd (.inr k) (fun x => f x.swap) x ^ 2 = ∫ x, 1 / 2 * pd (.inl k) f x ^ 2 := by
    refine Eq.trans ?_ (integral_prod_swap _)
    --> ⊢ … = ∫ (z : Space × Space), 1 / 2 * pd (Sum.inl k) f z.swap ^ 2 ∂volume.prod volume
    congr 1; ext x; congr 2
    --> x : X  ⊢ pd (Sum.inr k) (fun x => f (Prod.swap x)) x = pd (Sum.inl k) f (Prod.swap x)
    exact congrArg (fun L : X →L[ℝ] ℝ => L (0, e3 k)) ((ContinuousLinearEquiv.prodComm ℝ Space Space).comp_right_fderiv (f := f) (x := x))
  have l : Loc fun x : X => 1 / 4 - 1 / ‖x.2‖ := .sub (.cont continuous_const) loc2
  have p := ((((HasInt.of (l _ h.cc.sq)).add (HasInt.of (l _ hs.cc.sq)).swap).add
    (((HasInt.of (share_int h.cc)).add (HasInt.of (share_int hs.cc)).swap).mul (51 / 50))).ae (g := fun x => pot (51 / 50) x * f x * f x) (by
      --> ⊢ ∀ᵐ (x : X), (fun x => 1 / 4 - 1 / ‖x.2‖) x * f x ^ 2 + (fun x => 1 / 4 - 1 / ‖x.2‖) (Prod.swap x) * f (Prod.swap x).swap ^ 2 + 51 / 50 * (share x * (1 / ‖x.1 - x.2‖ * f x ^ 2) + share (Prod.swap x) * (1 / ‖(Prod.swap x).1 - (Prod.swap x).2‖ * f (Prod.swap x).swap ^ 2)) = pot (51 / 50) x * f x * f x
      filter_upwards [ae_reg] with x ⟨h1, h2, h3⟩
      --> x : X;  h1 : 0 < ‖x.1‖;  h2 : 0 < ‖x.2‖;  h3 : 0 < ‖x.1 - x.2‖
      --> ⊢ (1 / 4 - 1 / ‖x.2‖) * f x ^ 2 + (1 / 4 - 1 / ‖(Prod.swap x).2‖) * f (Prod.swap x).swap ^ 2 + … = pot (51 / 50) x * f x * f x
      simp only [share, pot, Prod.swap_swap, Prod.fst_swap, Prod.snd_swap, norm_sub_rev x.2]; field_simp; ring) rfl).2
  --> p : ∫ (x : X), (fun x => pot (51 / 50) x * f x * f x) x = ((∫ (x : X), (fun x => 1 / 4 - 1 / ‖x.2‖) x * f x ^ 2) + ∫ (x : X), (fun x => 1 / 4 - 1 / ‖x.2‖) x * f (Prod.swap x) ^ 2) + 51 / 50 * ((∫ (x : X), share x * (1 / ‖x.1 - x.2‖ * f x ^ 2)) + ∫ (x : X), share x * (1 / ‖x.1 - x.2‖ * f (Prod.swap x) ^ 2))
  simp only [e, Prod.swap_swap] at B
  --> B : 1 / 4 * (… - ∫ (y : Space), proj (fun x => f x) y ^ 2) ≤ ((∑ x, ∫ (x_1 : X), 1 / 2 * pd (Sum.inl x) f x_1 ^ 2) + …) + …
  simp only [integral_const_mul] at A B
  --> A : … ≤ ((∑ x, 1 / 2 * ∫ (a : X), pd (Sum.inr x) f a ^ 2) + …) + …
  --> B : … ≤ ((∑ x, 1 / 2 * ∫ (a : X), pd (Sum.inl x) f a ^ 2) + …) + …
  simp only [form, p, Fintype.sum_sum_type, ← pow_two]
  --> ⊢ 0 ≤ ((∑ a₁, 1 / 2 * ∫ (x : X), pd (Sum.inl a₁) f x ^ 2) + ∑ a₂, 1 / 2 * ∫ (x : X), pd (Sum.inr a₂) f x ^ 2) + (((∫ (x : X), (1 / 4 - 1 / ‖x.2‖) * f x ^ 2) + ∫ (x : X), (1 / 4 - 1 / ‖x.2‖) * f (Prod.swap x) ^ 2) + 51 / 50 * ((∫ (x : X), share x * (1 / ‖x.1 - x.2‖ * f x ^ 2)) + ∫ (x : X), share x * (1 / ‖x.1 - x.2‖ * f (Prod.swap x) ^ 2)))
  linarith

/-! ## Functions with cusps, and Temple's inequality for the coupling -/

def Dw (x : X) : ℝ := 1 + 1 / ‖x.1‖ + 1 / ‖x.2‖ + 1 / ‖x.1 - x.2‖

lemma Dw_pos (x) : 0 < Dw x := by unfold Dw; /-> ⊢ 0 < 1 + 1 / ‖x.1‖ + 1 / ‖x.2‖ + 1 / ‖x.1 - x.2‖ -/ positivity
@[fun_prop] lemma Dw_meas : Measurable Dw := by unfold Dw; /-> ⊢ Measurable fun x => 1 + 1 / ‖x.1‖ + 1 / ‖x.2‖ + 1 / ‖x.1 - x.2‖ -/ fun_prop

abbrev Sq (f : X → ℝ) : Prop := MemLp f 2 volume

/-- Measurable, and bounded away from the collisions. -/
def Bd (f : X → ℝ) : Prop := Measurable f ∧ ∃ C, ∀ x, Reg x → |f x| ≤ C

section
variable {f g h V : X → ℝ}
lemma Bd.comp2 (K : ℝ → ℝ → ℝ) (hf : Bd f) (hg : Bd g) (hK : Continuous fun p : ℝ × ℝ => K p.1 p.2 := by fun_prop) :
    Bd fun x => K (f x) (g x) := by
  obtain ⟨mf, C, hC⟩ := hf
  --> mf : Measurable f;  C : ℝ;  hC : ∀ (x : X), Reg x → |f x| ≤ C
  obtain ⟨mg, D, hD⟩ := hg
  --> mg : Measurable g;  D : ℝ;  hD : ∀ (x : X), Reg x → |g x| ≤ D
  obtain ⟨E, hE⟩ := (isCompact_Icc.prod isCompact_Icc).exists_bound_of_continuousOn (s := Icc (-C) C ×ˢ Icc (-D) D) hK.continuousOn
  --> E : ℝ;  hE : ∀ x ∈ Icc (-C) C ×ˢ Icc (-D) D, ‖K x.1 x.2‖ ≤ E
  exact ⟨hK.measurable.comp (mf.prodMk mg), E, fun x hx => hE (f x, g x) ⟨abs_le.1 (hC x hx), abs_le.1 (hD x hx)⟩⟩
lemma Bd.add (hf : Bd f) (hg : Bd g) : Bd fun x => f x + g x := hf.comp2 (· + ·) hg
lemma Bd.mul (hf : Bd f) (hg : Bd g) : Bd fun x => f x * g x := hf.comp2 (· * ·) hg
lemma Bd.const (c : ℝ) : Bd fun _ => c := ⟨measurable_const, _, fun _ _ => le_rfl⟩
lemma Bd.sq (hf : Bd f) (hg : Sq g) (e : ∀ x, Reg x → f x * g x = h x) : Sq h := by
  obtain ⟨mf, C, hC⟩ := hf
  --> mf : Measurable f;  C : ℝ;  hC : ∀ (x : X), Reg x → |f x| ≤ C
  exact (hg.of_le_mul (f := fun x => f x * g x) (c := C) (mf.aestronglyMeasurable.mul hg.1)
    (ae_reg.mono fun x hx => by rw [norm_mul]; gcongr; exact hC x hx)).ae_eq (ae_reg.mono e)

lemma le_Dw (x : X) : 1 ≤ Dw x ∧ 1 / ‖x.1‖ ≤ Dw x ∧ 1 / ‖x.2‖ ≤ Dw x ∧ 1 / ‖x.1 - x.2‖ ≤ Dw x := by
  have h (y : Space) : 0 ≤ 1 / ‖y‖ := by positivity
  unfold Dw; /-> ⊢ 1 ≤ 1 + 1 / ‖x.1‖ + 1 / ‖x.2‖ + 1 / ‖x.1 - x.2‖ ∧ 1 / ‖x.1‖ ≤ 1 + 1 / ‖x.1‖ + 1 / ‖x.2‖ + 1 / ‖x.1 - x.2‖ ∧ 1 / ‖x.2‖ ≤ 1 + 1 / ‖x.1‖ + 1 / ‖x.2‖ + 1 / ‖x.1 - x.2‖ ∧ 1 / ‖x.1 - x.2‖ ≤ 1 + 1 / ‖x.1‖ + 1 / ‖x.2‖ + 1 / ‖x.1 - x.2‖ -/ refine ⟨?_, ?_, ?_, ?_⟩ <;> linarith [h x.1, h x.2, h (x.1 - x.2)]

lemma bd_div (h : ∀ x, Reg x → V x ≤ Dw x) (m : Measurable V := by fun_prop) (h0 : ∀ x, 0 ≤ V x := by intro x; positivity) :
    Bd fun x => V x / Dw x :=
  ⟨by fun_prop, 1, fun x hx => by rw [abs_of_nonneg (div_nonneg (h0 x) (Dw_pos x).le), div_le_one (Dw_pos x)]; /-> ⊢ V x ≤ Dw x -/ exact h x hx⟩
lemma bd0 : Bd fun x => 1 / Dw x := bd_div fun x _ => (le_Dw x).1
lemma bd1 : Bd fun x => 1 / ‖x.1‖ / Dw x := bd_div fun x _ => (le_Dw x).2.1
lemma bd2 : Bd fun x => 1 / ‖x.2‖ / Dw x := bd_div fun x _ => (le_Dw x).2.2.1
lemma bd12 : Bd fun x => 1 / ‖x.1 - x.2‖ / Dw x := bd_div fun x _ => (le_Dw x).2.2.2

/-- The admissible functions, which include both the test functions and our trial function. -/
structure Adm (f : X → ℝ) : Prop where
  smooth : ∀ x, Reg x → ContDiffAt ℝ 1 f x
  weight : Sq fun x => Dw x * f x
  grad : ∀ i, Sq (pd i f)

lemma Adm.diff (hf : Adm f) {x} (hx : Reg x) : DifferentiableAt ℝ f x := (hf.smooth x hx).differentiableAt one_ne_zero
lemma Adm.sq (hf : Adm f) : Sq f := bd0.sq hf.weight fun x _ => by have := Dw_pos x; /-> this : 0 < Dw x  ⊢ 1 / Dw x * (Dw x * f x) = f x -/ field_simp
lemma Adm.pot (hf : Adm f) (c : ℝ) : Sq fun x => pot c x * f x :=
  ((((Bd.const (1 / 2)).mul bd0).add ((Bd.const (-1)).mul (bd1.add bd2))).add ((Bd.const c).mul bd12)).sq hf.weight
    fun x ⟨_, _, _⟩ => by have := Dw_pos x; unfold _root_.pot; field_simp; /-> this : 0 < Dw x  ⊢ ((‖x.1‖ * ‖x.2‖ + -(2 * (‖x.2‖ + ‖x.1‖))) * ‖x.1 - x.2‖ + 2 * ‖x.1‖ * ‖x.2‖ * c) * f x = f x * (‖x.1 - x.2‖ * (‖x.2‖ * (‖x.1‖ - 2) - 2 * ‖x.1‖) + 2 * ‖x.1‖ * ‖x.2‖ * c) -/ ring

lemma sq_int (hf : Sq f) (hg : Sq g) : HasInt (fun x => f x * g x) (∫ x, f x * g x) := .of (hf.integrable_mul hg)

lemma pd_add {x i} (hf : DifferentiableAt ℝ f x) (hg : DifferentiableAt ℝ g x) :
    pd i (fun x => f x + g x) x = pd i f x + pd i g x := by simp [pd, fderiv_fun_add hf hg]
lemma pd_mul {x i} (hf : DifferentiableAt ℝ f x) (hg : DifferentiableAt ℝ g x) :
    pd i (fun x => f x * g x) x = f x * pd i g x + pd i f x * g x := by simp [pd, fderiv_fun_mul hf hg, mul_comm]
@[simp] lemma pd_const (c : ℝ) (i) : pd i (fun _ => c) = fun _ => 0 := by ext; /-> x✝ : X  ⊢ pd i (fun x => c) x✝ = 0 -/ simp [pd]

lemma Adm.pd_lin (hf : Adm f) (hg : Adm g) (t : ℝ) (i) : ∀ᵐ x, pd i f x + t * pd i g x = pd i (fun x => f x + t * g x) x :=
  ae_reg.mono fun x hx => by
    --> ⊢ pd i f x + t * pd i g x = pd i (fun x => f x + t * g x) x
    rw [pd_add (hf.diff hx) ((hg.diff hx).const_mul t), pd_mul (differentiableAt_const t) (hg.diff hx)]; /-> ⊢ pd i f x + t * pd i g x = pd i f x + (t * pd i g x + pd i (fun x => t) x * g x) -/ simp

lemma Adm.lin (hf : Adm f) (hg : Adm g) (t : ℝ) : Adm fun x => f x + t * g x :=
  ⟨fun x hx => (hf.smooth x hx).add (contDiffAt_const.mul (hg.smooth x hx)),
    (hf.weight.add (hg.weight.const_mul t)).ae_eq (.of_forall fun x => by simp only [Pi.add_apply]; /-> ⊢ Dw x * f x + t * (Dw x * g x) = Dw x * (f x + t * g x) -/ ring),
    fun i => ((hf.grad i).add ((hg.grad i).const_mul t)).ae_eq (hf.pd_lin hg t i)⟩

lemma form_symm (c : ℝ) (f g : X → ℝ) : form c f g = form c g f := by
  simp only [form, mul_comm (pd _ f _), mul_right_comm (pot c _) (f _)]

lemma form_lin (hf : Adm f) (hg : Adm g) (hh : Adm h) (c t : ℝ) :
    form c (fun x => f x + t * g x) h = form c f h + t * form c g h := by
  have a (i) := (((sq_int (hf.grad i) (hh.grad i)).add ((sq_int (hg.grad i) (hh.grad i)).mul t)).ae
    (g := fun x => pd i (fun x => f x + t * g x) x * pd i h x) ((hf.pd_lin hg t i).mono fun x hx => by rw [← hx]; ring) rfl).2
  --> a : ∀ (i : Fin 3 ⊕ Fin 3), ∫ (x : X), (fun x => pd i (fun x => f x + t * g x) x * pd i h x) x = (∫ (x : X), pd i f x * pd i h x) + t * ∫ (x : X), pd i g x * pd i h x
  have b := (((sq_int (hf.pot c) hh.sq).add ((sq_int (hg.pot c) hh.sq).mul t)).congr
    (g := fun x => pot c x * (f x + t * g x) * h x) (fun x => by ring) rfl).2
  --> b : ∫ (x : X), (fun x => pot c x * (f x + t * g x) * h x) x = (∫ (x : X), pot c x * f x * h x) + t * ∫ (x : X), pot c x * g x * h x
  simp only [form, a, b, ← Finset.mul_sum, Finset.sum_add_distrib]; /-> ⊢ 1 / 2 * ((∑ x, ∫ (x_1 : X), pd x f x_1 * pd x h x_1) + t * ∑ i, ∫ (x : X), pd i g x * pd i h x) + ((∫ (x : X), pot c x * f x * h x) + t * ∫ (x : X), pot c x * g x * h x) = ((1 / 2 * ∑ i, ∫ (x : X), pd i f x * pd i h x) + ∫ (x : X), pot c x * f x * h x) + t * ((1 / 2 * ∑ i, ∫ (x : X), pd i g x * pd i h x) + ∫ (x : X), pot c x * g x * h x) -/ ring

lemma form_quad (hf : Adm f) (hg : Adm g) (c t : ℝ) :
    form c (fun x => f x + t * g x) (fun x => f x + t * g x) = form c f f + 2 * t * form c g f + t ^ 2 * form c g g := by
  rw [form_lin hf hg (hf.lin hg t), form_symm c f, form_symm c g, form_lin hf hg hf, form_lin hf hg hg, form_symm c f g]; /-> ⊢ form c f f + t * form c g f + t * (form c g f + t * form c g g) = … -/ ring

def rep (f : X → ℝ) : ℝ := ∫ x : X, f x ^ 2 / ‖x.1 - x.2‖

lemma rep_nonneg (f) : 0 ≤ rep f := integral_nonneg fun x => by positivity

lemma Adm.hasRep (hf : Adm f) : HasInt (fun x : X => f x ^ 2 / ‖x.1 - x.2‖) (rep f) :=
  .of (((sq_int (hf.pot 1) hf.sq).add ((sq_int (hf.pot 0) hf.sq).mul (-1))).congr (fun x => by unfold _root_.pot; ring) rfl).1

lemma form_shift (hf : Adm f) (c d : ℝ) : form c f f = form d f f + (c - d) * rep f := by
  have b := (((sq_int (hf.pot d) hf.sq).add (hf.hasRep.mul (c - d))).congr
    (g := fun x => pot c x * f x * f x) (fun x => by unfold pot; ring) rfl).2
  --> b : ∫ (x : X), (fun x => pot c x * f x * f x) x = (∫ (x : X), pot d x * f x * f x) + (c - d) * rep f
  simp only [form, b]; /-> ⊢ (∑ i, 1 / 2 * ∫ (x : X), pd i f x * pd i f x) + ((∫ (x : X), pot d x * f x * f x) + (c - d) * rep f) = ((∑ i, 1 / 2 * ∫ (x : X), pd i f x * pd i f x) + ∫ (x : X), pot d x * f x * f x) + (c - d) * rep f -/ ring

lemma envelope {a : ℝ} (ha : 0 < a) : Sq fun x => exp (-(a * (‖x.1‖ + ‖x.2‖))) * Dw x := by
  have m0 := (moment 0 ha).1
  --> m0 : Integrable (fun x => ‖x‖ ^ 0 * rexp (-(a * ‖x‖)) / ‖x‖ ^ 2) volume
  have m2 := (moment 2 ha).1
  --> m2 : Integrable (fun x => ‖x‖ ^ 2 * rexp (-(a * ‖x‖)) / ‖x‖ ^ 2) volume
  refine (memLp_two_iff_integrable_sq (Measurable.aestronglyMeasurable (by fun_prop))).2
    (((((m2.mul_prod m2).add (m0.mul_prod m2)).add ((m2.mul_prod m0).add (int_shear m0 m2))).const_mul 4).mono'
    (Measurable.aestronglyMeasurable (by fun_prop)) (ae_reg.mono fun x ⟨h1, h2, h3⟩ => ?_))
  --> x : X;  x✝ : Reg x;  h1 : 0 < ‖x.1‖;  h2 : 0 < ‖x.2‖;  h3 : 0 < ‖x.1 - x.2‖  ⊢ (long)
  rw [norm_of_nonneg (sq_nonneg _)]
  set E := exp (-(a * (‖x.1‖ + ‖x.2‖))) with hE
  have e1 : E ^ 2 ≤ exp (-(a * ‖x.1‖)) * exp (-(a * ‖x.2‖)) := by
    rw [hE, pow_two, ← exp_add, ← exp_add, exp_le_exp]; /-> ⊢ -(a * (‖x.1‖ + ‖x.2‖)) + -(a * (‖x.1‖ + ‖x.2‖)) ≤ -(a * ‖x.1‖) + -(a * ‖x.2‖) -/ nlinarith
  have e2 : E ^ 2 ≤ exp (-(a * ‖x.1 - x.2‖)) * exp (-(a * ‖x.2‖)) := by
    rw [hE, pow_two, ← exp_add, ← exp_add, exp_le_exp]; /-> ⊢ -(a * (‖x.1‖ + ‖x.2‖)) + -(a * (‖x.1‖ + ‖x.2‖)) ≤ -(a * ‖x.1 - x.2‖) + -(a * ‖x.2‖) -/ nlinarith [norm_sub_le x.1 x.2]
  have cs (p q r : ℝ) : (1 + p + q + r) ^ 2 ≤ 4 * ((1 + p ^ 2 + q ^ 2) + r ^ 2) := by
    nlinarith [sq_nonneg (1 - p), sq_nonneg (q - r), sq_nonneg (1 + p - q - r)]
  calc (E * Dw x) ^ 2 ≤ 4 * (E ^ 2 * (1 + (1 / ‖x.1‖) ^ 2 + (1 / ‖x.2‖) ^ 2) + E ^ 2 * (1 / ‖x.1 - x.2‖) ^ 2) := by
        rw [mul_pow]; /-> ⊢ E ^ 2 * Dw x ^ 2 ≤ 4 * (E ^ 2 * (1 + (1 / ‖x.1‖) ^ 2 + (1 / ‖x.2‖) ^ 2) + E ^ 2 * (1 / ‖x.1 - x.2‖) ^ 2) -/ exact (mul_le_mul_of_nonneg_left (cs _ _ _) (sq_nonneg E)).trans (le_of_eq (by ring))
    _ ≤ 4 * (exp (-(a * ‖x.1‖)) * exp (-(a * ‖x.2‖)) * (1 + (1 / ‖x.1‖) ^ 2 + (1 / ‖x.2‖) ^ 2)
        + exp (-(a * ‖x.1 - x.2‖)) * exp (-(a * ‖x.2‖)) * (1 / ‖x.1 - x.2‖) ^ 2) := by gcongr 4 * (?_ * _ + ?_ * _)
    _ = _ := by simp only [Pi.add_apply]; field_simp; /-> ⊢ rexp (-(a * ‖x.1‖)) * (‖x.2‖ ^ 2 * (‖x.1‖ ^ 2 + 1) + ‖x.1‖ ^ 2) * ‖x.1 - x.2‖ ^ 2 + ‖x.1‖ ^ 2 * ‖x.2‖ ^ 2 * rexp (-(a * ‖x.1 - x.2‖)) = rexp (-(a * ‖x.1‖)) * ‖x.2‖ ^ 2 * (‖x.1‖ ^ 2 + 1) * ‖x.1 - x.2‖ ^ 2 + ‖x.1‖ ^ 2 * (rexp (-(a * ‖x.1‖)) * ‖x.1 - x.2‖ ^ 2 + ‖x.2‖ ^ 2 * rexp (-(a * ‖x.1 - x.2‖))) -/ ring

lemma CC.bd (hf : CC f) : Bd f :=
  let ⟨C, hC⟩ := hf.1.bounded_above_of_compact_support hf.2
  ⟨hf.1.measurable, C, fun x _ => hC x⟩

lemma Test.adm (hf : Test f) : Adm f :=
  ⟨fun _ _ => hf.1.contDiffAt, (hf.cc.mul (g := fun x => exp (1 * (‖x.1‖ + ‖x.2‖))) (by fun_prop)).bd.sq (envelope one_pos)
    fun x _ => by rw [exp_neg]; field_simp, fun i => (hf.pd i).1.memLp_of_hasCompactSupport (hf.pd i).2⟩

/-- Dominated convergence in L². -/
def Dominated (u : ℕ → X → ℝ) (f : X → ℝ) : Prop := (∀ n, AEStronglyMeasurable (u n) volume) ∧
  ∃ h, Sq h ∧ ∀ x, Reg x → (∀ n, |u n x| ≤ h x) ∧ ∀ᶠ n in atTop, u n x = f x

lemma Dominated.const (hf : Sq f) : Dominated (fun _ => f) f := ⟨fun _ => hf.1, _, hf.norm, fun _ _ => by simp⟩

lemma Dominated.lim {u v} (hu : Dominated u f) (hv : Dominated v g) :
    Tendsto (fun n => ∫ x, u n x * v n x) atTop (𝓝 (∫ x, f x * g x)) := by
  obtain ⟨mu, a, ha, hu⟩ := hu
  --> mu : ∀ (n : ℕ), AEStronglyMeasurable (u n) volume;  a : X → ℝ;  ha : Sq a
  --> hu : ∀ (x : X), Reg x → (∀ (n : ℕ), |u n x| ≤ a x) ∧ ∀ᶠ (n : ℕ) in atTop, u n x = f x
  obtain ⟨mv, b, hb, hv⟩ := hv
  --> mv : ∀ (n : ℕ), AEStronglyMeasurable (v n) volume;  b : X → ℝ;  hb : Sq b
  --> hv : ∀ (x : X), Reg x → (∀ (n : ℕ), |v n x| ≤ b x) ∧ ∀ᶠ (n : ℕ) in atTop, v n x = g x
  refine tendsto_integral_of_dominated_convergence _ (fun n => (mu n).mul (mv n)) (sq_int ha hb).1
    (fun n => ae_reg.mono fun x hx => norm_mul_le_of_le ((hu x hx).1 n) ((hv x hx).1 n)) (ae_reg.mono fun x hx => tendsto_const_nhds.congr' ?_)
  --> x : X;  hx : Reg x  ⊢ (fun x_1 => f x * g x) =ᶠ[atTop] fun n => u n x * v n x
  filter_upwards [(hu x hx).2, (hv x hx).2] with n h1 h2 using by rw [h1, h2]

/-- A sequence of cutoff functions. -/
structure Cut (η : ℕ → X → ℝ) : Prop where
  smooth : ∀ n, ContDiff ℝ 1 (η n)
  bound : ∀ n x, |η n x| ≤ 1
  grad : ∃ C, ∀ n i x, Reg x → |pd i (η n) x| ≤ C * Dw x
  lim : ∀ x, Reg x → ∀ᶠ n in atTop, η n x = 1 ∧ ∀ i, pd i (η n) x = 0

variable {η ζ : ℕ → X → ℝ}
lemma Cut.diff (c : Cut η) (n x) : DifferentiableAt ℝ (η n) x := (c.smooth n).differentiable one_ne_zero x

lemma Cut.mul (c : Cut η) (d : Cut ζ) : Cut fun n x => η n x * ζ n x := by
  obtain ⟨C, hC⟩ := c.grad
  --> C : ℝ;  hC : ∀ (n : ℕ) (i : Fin 3 ⊕ Fin 3) (x : X), Reg x → |pd i (η n) x| ≤ C * Dw x
  obtain ⟨D, hD⟩ := d.grad
  --> D : ℝ;  hD : ∀ (n : ℕ) (i : Fin 3 ⊕ Fin 3) (x : X), Reg x → |pd i (ζ n) x| ≤ D * Dw x
  refine ⟨fun n => (c.smooth n).mul (d.smooth n), fun n x => by rw [abs_mul]; /-> n : ℕ;  x : X  ⊢ |η n x| * |ζ n x| ≤ 1 -/ exact mul_le_one₀ (c.bound n x) (abs_nonneg _) (d.bound n x),
    ⟨D + C, fun n i x hx => ?_⟩, fun x hx => ?_⟩
  --> n : ℕ;  i : Fin 3 ⊕ Fin 3;  x : X;  hx : Reg x  ⊢ |pd i (fun x => η n x * ζ n x) x| ≤ (D + C) * Dw x
  · rw [pd_mul (c.diff n x) (d.diff n x)]
    --> ⊢ |η n x * pd i (ζ n) x + pd i (η n) x * ζ n x| ≤ (D + C) * Dw x
    exact (norm_add_le_of_le (E := ℝ) (norm_mul_le_of_le (c.bound n x) (hD n i x hx)) (norm_mul_le_of_le (hC n i x hx) (d.bound n x))).trans (le_of_eq (by ring))
  --> x : X;  hx : Reg x
  --> ⊢ ∀ᶠ (n : ℕ) in atTop, η n x * ζ n x = 1 ∧ ∀ (i : Fin 3 ⊕ Fin 3), pd i (fun x => η n x * ζ n x) x = 0
  · filter_upwards [c.lim x hx, d.lim x hx] with n h1 h2
    --> n : ℕ;  h1 : η n x = 1 ∧ ∀ (i : Fin 3 ⊕ Fin 3), pd i (η n) x = 0
    --> h2 : ζ n x = 1 ∧ ∀ (i : Fin 3 ⊕ Fin 3), pd i (ζ n) x = 0
    simp [pd_mul (c.diff n x) (d.diff n x), h1.1, h1.2, h2.1, h2.2]

lemma Cut.dom (c : Cut η) (hf : Sq f) : Dominated (fun n x => η n x * f x) f :=
  ⟨fun n => (c.smooth n).continuous.aestronglyMeasurable.mul hf.1, _, hf.norm, fun x hx =>
    ⟨fun n => by rw [abs_mul]; exact mul_le_of_le_one_left (abs_nonneg _) (c.bound n x), (c.lim x hx).mono fun n h => by simp [h.1]⟩⟩

lemma Cut.dom_pd (c : Cut η) (hf : Adm f) (i) : Dominated (fun n => pd i fun x => η n x * f x) (pd i f) := by
  obtain ⟨C, hC⟩ := c.grad
  --> C : ℝ;  hC : ∀ (n : ℕ) (i : Fin 3 ⊕ Fin 3) (x : X), Reg x → |pd i (η n) x| ≤ C * Dw x
  refine ⟨fun n => (measurable_fderiv_apply_const ℝ _ _).aestronglyMeasurable, _, (hf.grad i).norm.add (hf.weight.norm.const_mul C),
    fun x hx => ⟨fun n => ?_, (c.lim x hx).mono fun n h => ?_⟩⟩ <;> simp only [pd_mul (c.diff n x) (hf.diff hx)]
  --> x : X;  hx : Reg x;  n : ℕ
  --> ⊢ |η n x * pd i f x + pd i (η n) x * f x| ≤ ((fun x => ‖pd i f x‖) + fun x => C * ‖Dw x * f x‖) x
  · refine (norm_add_le_of_le (E := ℝ) (norm_mul_le_of_le (c.bound n x) le_rfl) (norm_mul_le_of_le (hC n i x hx) le_rfl)).trans ?_
    --> ⊢ 1 * ‖pd i f x‖ + C * Dw x * ‖f x‖ ≤ ((fun x => ‖pd i f x‖) + fun x => C * ‖Dw x * f x‖) x
    simp [abs_of_pos (Dw_pos x), mul_assoc]
  --> x : X;  hx : Reg x;  n : ℕ;  h : η n x = 1 ∧ ∀ (i : Fin 3 ⊕ Fin 3), pd i (η n) x = 0
  --> ⊢ η n x * pd i f x + pd i (η n) x * f x = pd i f x
  · simp [h.1, h.2]

lemma Cut.form_lim (c : Cut η) (hf : Adm f) {v : ℕ → X → ℝ} (h0 : Dominated v g) (h1 : ∀ i, Dominated (fun n => pd i (v n)) (pd i g)) (l : ℝ) :
    Tendsto (fun n => form l (fun x => η n x * f x) (v n)) atTop (𝓝 (form l f g)) := by
  refine (tendsto_finsetSum _ fun i _ => ((c.dom_pd hf i).lim (h1 i)).const_mul _).add ?_
  --> ⊢ Tendsto (fun n => ∫ (x : X), pot l x * (fun x => η n x * f x) x * v n x) atTop (𝓝 (∫ (x : X), pot l x * f x * g x))
  simpa only [mul_left_comm (η _ _)] using (c.dom (hf.pot l)).lim h0

lemma cut_scaled (L : X →L[ℝ] Space) (hL : ∀ x, Reg x → 0 < ‖L x‖ ∧ 1 / ‖L x‖ ≤ Dw x) {b : Space → ℝ} (hb : ContDiff ℝ 1 b)
    (h1 : ∀ y, |b y| ≤ 1) (hs : HasCompactSupport (fderiv ℝ b)) (t : ℕ → ℝ)
    (ht : ∀ y : Space, 0 < ‖y‖ → ∀ᶠ n in atTop, b =ᶠ[𝓝 (t n • y)] fun _ => 1) : Cut fun n x => b (t n • L x) := by
  have d (n i x) : pd i (fun x => b (t n • L x)) x = fderiv ℝ b (t n • L x) (t n • L (e6 i)) := by
    have : HasFDerivAt (fun x => b (t n • L x)) _ x := (hb.differentiable one_ne_zero _).hasFDerivAt.comp x (L.hasFDerivAt.fun_const_smul (t n))
    --> this : HasFDerivAt (fun x => b (t n • L x)) (fderiv ℝ b (t n • L x) ∘SL (t n • L)) x
    rw [pd, this.fderiv]; /-> ⊢ (fderiv ℝ b (t n • L x) ∘SL (t n • L)) (e6 i) = (fderiv ℝ b (t n • L x)) (t n • L (e6 i)) -/ rfl
  obtain ⟨C, hC⟩ := ((hb.continuous_fderiv one_ne_zero).norm.mul continuous_norm).bounded_above_of_compact_support hs.norm.mul_right
  --> C : ℝ;  hC : ∀ (x : Space), ‖((fun x => ‖fderiv ℝ b x‖) * fun a => ‖a‖) x‖ ≤ C
  obtain ⟨M, hM⟩ := Finite.exists_le fun i => ‖L (e6 i)‖
  --> M : ℝ;  hM : ∀ (i : Fin 3 ⊕ Fin 3), ‖L (e6 i)‖ ≤ M
  refine ⟨fun n => hb.comp (L.contDiff.const_smul _), fun n x => h1 _, ⟨C * M, fun n i x hx => ?_⟩,
    fun x hx => (ht _ (hL x hx).1).mono fun n h => ⟨h.eq_of_nhds, fun i => by simp [d, h.fderiv_eq]⟩⟩
  --> n : ℕ;  i : Fin 3 ⊕ Fin 3;  x : X;  hx : Reg x  ⊢ |pd i (fun x => b (t n • L x)) x| ≤ C * M * Dw x
  obtain ⟨p, q⟩ := hL x hx
  --> p : 0 < ‖L x‖;  q : 1 / ‖L x‖ ≤ Dw x
  rw [d]
  --> ⊢ |(fderiv ℝ b (t n • L x)) (t n • L (e6 i))| ≤ C * M * Dw x
  have k := norm_mul_le_of_le (norm_mul_le_of_le (hC (t n • L x)) ((norm_norm _).trans_le (hM i)))
    ((norm_of_nonneg (r := 1 / ‖L x‖) (by positivity)).trans_le q)
  --> k : ‖((fun x => ‖fderiv ℝ b x‖) * fun a => ‖a‖) (t n • L x) * ‖L (e6 i)‖ * (1 / ‖L x‖)‖ ≤ C * M * Dw x
  refine ((fderiv ℝ b (t n • L x)).le_opNorm (t n • L (e6 i))).trans (le_trans (le_of_eq ?_) k)
  --> ⊢ ‖fderiv ℝ b (t n • L x)‖ * ‖t n • L (e6 i)‖ = ‖((fun x => ‖fderiv ℝ b x‖) * fun a => ‖a‖) (t n • L x) * ‖L (e6 i)‖ * (1 / ‖L x‖)‖
  simp only [Pi.mul_apply, norm_mul, norm_norm, norm_smul, norm_div, norm_one]; /-> ⊢ ‖fderiv ℝ b (t n • L x)‖ * (‖t n‖ * ‖L (e6 i)‖) = ‖fderiv ℝ b (t n • L x)‖ * (‖t n‖ * ‖L x‖) * ‖L (e6 i)‖ * (1 / ‖L x‖) -/ field_simp

lemma exists_cut3 (L : X →L[ℝ] Space) (hL : ∀ x, Reg x → 0 < ‖L x‖ ∧ 1 / ‖L x‖ ≤ Dw x) :
    ∃ η, Cut η ∧ ∀ n, ∃ K : Set Space, IsCompact K ∧ (∀ y ∈ K, 0 < ‖y‖) ∧ ∀ x, η n x ≠ 0 → L x ∈ K := by
  obtain ⟨b, b1, b2⟩ : ∃ b : ContDiffBump (0 : Space), b.rIn = 1 ∧ b.rOut = 2 := ⟨⟨1, 2, one_pos, one_lt_two⟩, rfl, rfl⟩
  have big (C : ℝ) : ∀ᶠ n : ℕ in atTop, C < n + 1 := (tendsto_natCast_atTop_atTop.eventually_gt_atTop C).mono fun n h => by linarith
  have c1 := cut_scaled L hL (b := b) b.contDiff (fun y => by rw [abs_of_nonneg b.nonneg]; exact b.le_one) (b.hasCompactSupport.fderiv ℝ)
    (fun n => (n + 1)⁻¹) fun y _ => (big ‖y‖).mono fun n h => b.eventuallyEq_one_of_mem_ball (by
      --> y : Space;  x✝ : 0 < ‖y‖;  n : ℕ;  h : ‖y‖ < ↑n + 1  ⊢ (↑n + 1)⁻¹ • y ∈ Metric.ball 0 b.rIn
      rw [mem_ball_zero_iff, norm_smul, norm_of_nonneg (by positivity), b1]; /-> ⊢ (↑n + 1)⁻¹ * ‖y‖ < 1 -/ exact (inv_mul_lt_one₀ (by positivity)).2 h)
  --> c1 : Cut fun n x => ↑b ((↑n + 1)⁻¹ • L x)
  have c2 := cut_scaled L hL (b := fun y => 1 - b y) (contDiff_const.sub b.contDiff)
      (fun y => abs_le.2 ⟨by linarith [b.le_one (x := y)], by linarith [b.nonneg (x := y)]⟩)
      ((b.hasCompactSupport.fderiv ℝ).mono fun y hy => by simpa [fderiv_const_sub] using hy)
      (fun n => n + 1) fun y hy => (big (2 / ‖y‖)).mono fun n h => by
        --> y : Space;  hy : 0 < ‖y‖;  n : ℕ;  h : 2 / ‖y‖ < ↑n + 1
        --> ⊢ (fun y => 1 - ↑b y) =ᶠ[𝓝 ((↑n + 1) • y)] fun x => 1
        have : (n + 1 : ℝ) • y ∉ tsupport b := by
          rw [b.tsupport_eq, mem_closedBall_zero_iff, norm_smul, norm_of_nonneg (by positivity), not_le, b2]; /-> ⊢ 2 < (↑n + 1) * ‖y‖ -/ exact (div_lt_iff₀ hy).1 h
        exact (notMem_tsupport_iff_eventuallyEq.1 this).mono fun z hz => by simp [hz]
  --> c2 : Cut fun n x => 1 - ↑b ((↑n + 1) • L x)
  refine ⟨_, c1.mul c2, fun n => ⟨tsupport (fun y => b ((n + 1 : ℝ)⁻¹ • y)) ∩ {y | 1 ≤ ‖(n + 1 : ℝ) • y‖}, ?_, ?_, fun x hx => ⟨?_, ?_⟩⟩⟩
  --> n : ℕ  ⊢ IsCompact ((tsupport fun y => ↑b ((↑n + 1)⁻¹ • y)) ∩ {y | 1 ≤ ‖(↑n + 1) • y‖})
  · exact IsCompact.inter_right (b.hasCompactSupport.comp_smul (c := (n + 1 : ℝ)⁻¹) (by positivity)) (isClosed_le (by fun_prop) (by fun_prop))
  --> n : ℕ  ⊢ ∀ y ∈ (tsupport fun y => ↑b ((↑n + 1)⁻¹ • y)) ∩ {y | 1 ≤ ‖(↑n + 1) • y‖}, 0 < ‖y‖
  · exact fun y hy => norm_pos_iff.2 fun h => by have := hy.2; /-> y : Space;  hy : y ∈ (tsupport fun y => ↑b ((↑n + 1)⁻¹ • y)) ∩ {y | 1 ≤ ‖(↑n + 1) • y‖};  h : y = 0;  this : y ∈ {y | 1 ≤ ‖(↑n + 1) • y‖}  ⊢ False -/ norm_num [h] at this
  --> n : ℕ;  x : X;  hx : ↑b ((↑n + 1)⁻¹ • L x) * (1 - ↑b ((↑n + 1) • L x)) ≠ 0
  --> ⊢ L x ∈ tsupport fun y => ↑b ((↑n + 1)⁻¹ • y)
  · apply subset_tsupport; rw [Function.mem_support]; /-> ⊢ ↑b ((↑n + 1)⁻¹ • L x) ≠ 0 -/ exact left_ne_zero_of_mul hx
  --> n : ℕ;  x : X;  hx : ↑b ((↑n + 1)⁻¹ • L x) * (1 - ↑b ((↑n + 1) • L x)) ≠ 0
  --> ⊢ L x ∈ {y | 1 ≤ ‖(↑n + 1) • y‖}
  · refine le_of_not_ge (α := ℝ) fun h => hx ?_
    --> h : ‖(↑n + 1) • L x‖ ≤ 1  ⊢ ↑b ((↑n + 1)⁻¹ • L x) * (1 - ↑b ((↑n + 1) • L x)) = 0
    rw [b.one_of_mem_closedBall (mem_closedBall_zero_iff.2 (h.trans b1.ge))]; /-> ⊢ ↑b ((↑n + 1)⁻¹ • L x) * (1 - 1) = 0 -/ simp

def L12 : X →L[ℝ] Space := .fst ℝ _ _ - .snd ℝ _ _
@[simp] lemma L12_apply (x : X) : L12 x = x.1 - x.2 := by simp [L12]

lemma exists_cut : ∃ η, Cut η ∧ ∀ n, HasCompactSupport (η n) ∧ tsupport (η n) ⊆ {x | Reg x} := by
  obtain ⟨a, ca, ha⟩ := exists_cut3 (.fst ℝ _ _) fun x hx => ⟨hx.1, (le_Dw x).2.1⟩
  --> a : ℕ → X → ℝ;  ca : Cut a
  --> ha : ∀ (n : ℕ), ∃ K, IsCompact K ∧ (∀ y ∈ K, 0 < ‖y‖) ∧ ∀ (x : X), a n x ≠ 0 → (ContinuousLinearMap.fst ℝ Space Space) x ∈ K
  obtain ⟨b, cb, hb⟩ := exists_cut3 (.snd ℝ _ _) fun x hx => ⟨hx.2.1, (le_Dw x).2.2.1⟩
  --> b : ℕ → X → ℝ;  cb : Cut b
  --> hb : ∀ (n : ℕ), ∃ K, IsCompact K ∧ (∀ y ∈ K, 0 < ‖y‖) ∧ ∀ (x : X), b n x ≠ 0 → (ContinuousLinearMap.snd ℝ Space Space) x ∈ K
  obtain ⟨c, cc, hc⟩ := exists_cut3 L12 fun x hx => by rw [L12_apply]; /-> x : X;  hx : Reg x  ⊢ 0 < ‖x.1 - x.2‖ ∧ 1 / ‖x.1 - x.2‖ ≤ Dw x -/ exact ⟨hx.2.2, (le_Dw x).2.2.2⟩
  --> c : ℕ → X → ℝ;  cc : Cut c
  --> hc : ∀ (n : ℕ), ∃ K, IsCompact K ∧ (∀ y ∈ K, 0 < ‖y‖) ∧ ∀ (x : X), c n x ≠ 0 → L12 x ∈ K
  simp only [L12_apply] at hc
  --> hc : ∀ (n : ℕ), ∃ K, IsCompact K ∧ (∀ y ∈ K, 0 < ‖y‖) ∧ ∀ (x : X), c n x ≠ 0 → x.1 - x.2 ∈ K
  refine ⟨_, (ca.mul cb).mul cc, fun n => ?_⟩
  --> n : ℕ
  --> ⊢ (HasCompactSupport fun x => a n x * b n x * c n x) ∧ (tsupport fun x => a n x * b n x * c n x) ⊆ {x | Reg x}
  obtain ⟨A, kA, pA, qA⟩ := ha n
  --> A : Set Space;  kA : IsCompact A;  pA : ∀ y ∈ A, 0 < ‖y‖
  --> qA : ∀ (x : X), a n x ≠ 0 → (ContinuousLinearMap.fst ℝ Space Space) x ∈ A
  obtain ⟨B, kB, pB, qB⟩ := hb n
  --> B : Set Space;  kB : IsCompact B;  pB : ∀ y ∈ B, 0 < ‖y‖
  --> qB : ∀ (x : X), b n x ≠ 0 → (ContinuousLinearMap.snd ℝ Space Space) x ∈ B
  obtain ⟨C, kC, pC, qC⟩ := hc n
  --> C : Set Space;  kC : IsCompact C;  pC : ∀ y ∈ C, 0 < ‖y‖;  qC : ∀ (x : X), c n x ≠ 0 → x.1 - x.2 ∈ C
  have k : IsCompact (A ×ˢ B ∩ (fun x : X => x.1 - x.2) ⁻¹' C) := (kA.prod kB).inter_right (kC.isClosed.preimage (by fun_prop))
  have s : tsupport (fun x => a n x * b n x * c n x) ⊆ _ := closure_minimal (fun x hx => by
    --> x : X;  hx : x ∈ Function.support fun x => a n x * b n x * c n x
    --> ⊢ x ∈ A ×ˢ B ∩ (fun x => x.1 - x.2) ⁻¹' C
    simp only [Function.mem_support, mul_ne_zero_iff] at hx
    --> hx : (a n x ≠ 0 ∧ b n x ≠ 0) ∧ c n x ≠ 0
    exact ⟨⟨qA _ hx.1.1, qB _ hx.1.2⟩, qC _ hx.2⟩) k.isClosed
  --> s : (tsupport fun x => a n x * b n x * c n x) ⊆ A ×ˢ B ∩ (fun x => x.1 - x.2) ⁻¹' C
  exact ⟨k.of_isClosed_subset (isClosed_tsupport _) s, s.trans fun x hx => ⟨pA _ hx.1.1, pB _ hx.1.2, pC _ hx.2⟩⟩

lemma smooth_mul {k : WithTop ℕ∞} (hg : ContDiff ℝ k g) (hs : tsupport g ⊆ {x | Reg x}) (hf : ∀ x, Reg x → ContDiffAt ℝ k f x) :
    ContDiff ℝ k fun x => g x * f x := contDiff_iff_contDiffAt.2 fun x => by
  --> ⊢ ContDiffAt ℝ k (fun x => g x * f x) x
  by_cases hx : x ∈ tsupport g
  --> hx : x ∈ tsupport g
  · exact hg.contDiffAt.mul (hf x (hs hx))
  --> hx : x ∉ tsupport g
  · exact (contDiffAt_const (c := 0)).congr_of_eventuallyEq ((notMem_tsupport_iff_eventuallyEq.1 hx).mono fun z hz => by simp [hz])

def ovl (f : X → ℝ) : ℝ := ∫ x : X, orb x.1 * orb x.2 * f x

lemma orb2_sq : Sq fun x => orb x.1 * orb x.2 :=
  (memLp_two_iff_integrable_sq (by fun_prop)).2 (by simp only [mul_pow]; /-> ⊢ Integrable (fun x => orb x.1 ^ 2 * orb x.2 ^ 2) volume -/ exact orb_sq.1.mul_prod orb_sq.1)

lemma ovl_lin (hf : Adm f) (hg : Adm g) (t : ℝ) : ovl (fun x => f x + t * g x) = ovl f + t * ovl g :=
  (((sq_int orb2_sq hf.sq).add ((sq_int orb2_sq hg.sq).mul t)).congr (fun x => by ring) rfl).2

theorem hill_adm (hf : Adm f) (h0 : ovl f = 0) : 0 ≤ form (51 / 50) f f := by
  obtain ⟨η, c, s⟩ := exists_cut
  --> η : ℕ → X → ℝ;  c : Cut η;  s : ∀ (n : ℕ), HasCompactSupport (η n) ∧ tsupport (η n) ⊆ {x | Reg x}
  obtain ⟨g, hg, e⟩ : ∃ g, Test g ∧ ∀ f, Test f → ovl f + -ovl f / ovl g * ovl g = 0 := by
    by_cases! k : ∃ g, Test g ∧ ovl g ≠ 0
    --> k : ∃ g, Test g ∧ ovl g ≠ 0
    · obtain ⟨g, hg, k⟩ := k; /-> g : X → ℝ;  hg : Test g;  k : ovl g ≠ 0 -/ exact ⟨g, hg, fun f _ => by field_simp; /-> hf : Adm f✝;  h0 : ovl f✝ = 0;  x✝ : Test f  ⊢ ovl f * (1 + -1) = 0 -/ ring⟩
    --> k : ∀ (g : X → ℝ), Test g → ovl g = 0
    · exact ⟨η 0, ⟨c.smooth 0, (s 0).1⟩, fun f hf => by simp [k f hf]⟩
  have l : Tendsto (fun n => -ovl (fun x => η n x * f x) / ovl g) atTop (𝓝 (-ovl f / ovl g)) :=
    ((Dominated.const orb2_sq).lim (c.dom hf.sq)).neg.div_const _
  have := ge_of_tendsto' (b := 0) (((c.form_lim hf (c.dom hf.sq) (c.dom_pd hf) (51 / 50)).add ((l.const_mul 2).mul
    (c.form_lim hf (.const hg.adm.sq) (fun i => .const (hg.adm.grad i)) (51 / 50)))).add ((l.pow 2).mul_const (form (51 / 50) g g))) fun n => by
      --> n : ℕ
      --> ⊢ 0 ≤ (form (51 / 50) (fun x => η n x * f x) fun x => η n x * f x) + 2 * ((-ovl fun x => η n x * f x) / ovl g) * form (51 / 50) (fun x => η n x * f x) g + ((-ovl fun x => η n x * f x) / ovl g) ^ 2 * form (51 / 50) g g
      have t : Test fun x => η n x * f x := ⟨smooth_mul (c.smooth n) (s n).2 hf.smooth, (s n).1.mul_right⟩
      rw [form_symm _ _ g, ← form_quad t.adm hg.adm]
      --> ⊢ 0 ≤ form (51 / 50) (fun x => η n x * f x + (-ovl fun x => η n x * f x) / ovl g * g x) fun x => η n x * f x + (-ovl fun x => η n x * f x) / ovl g * g x
      exact hill ⟨t.1.add (contDiff_const.mul hg.1), t.2.add hg.2.mul_left⟩ ((ovl_lin t.adm hg.adm _).trans (e _ t))
  --> this : 0 ≤ form (51 / 50) f f + 2 * (-ovl f / ovl g) * form (51 / 50) f g + (-ovl f / ovl g) ^ 2 * form (51 / 50) g g
  simpa [h0] using this

/-- `R` is the result of applying the Hamiltonian, less the threshold, to `f`. -/
def Res (c : ℝ) (f R : X → ℝ) : Prop := Adm f ∧ ∀ g, Adm g → HasInt (fun x => R x * g x) (form c f g)

lemma Res.sum {c : ℝ} {f R : ℕ → X → ℝ} (n : ℕ) (h : ∀ k < n, Res c (f k) (R k)) :
    Res c (fun x => ∑ k ∈ .range n, f k x) (fun x => ∑ k ∈ .range n, R k x) := by
  induction n with
  --> h : ∀ k < 0, Res c (f k) (R k)
  --> ⊢ Res c (fun x => ∑ k ∈ Finset.range 0, f k x) fun x => ∑ k ∈ Finset.range 0, R k x
  | zero => exact ⟨Test.adm ⟨contDiff_const (c := 0), .zero⟩, fun g _ => by simp [HasInt, form]⟩
  | succ n ih =>
    --> ih : (∀ k < n, Res c (f k) (R k)) → Res c (fun x => ∑ k ∈ Finset.range n, f k x) fun x => ∑ k ∈ Finset.range n, R k x
    --> h : ∀ k < n + 1, Res c (f k) (R k)
    --> ⊢ Res c (fun x => ∑ k ∈ Finset.range (n + 1), f k x) fun x => ∑ k ∈ Finset.range (n + 1), R k x
    have a := ih fun k hk => h k (by omega)
    --> a : Res c (fun x => ∑ k ∈ Finset.range n, f k x) fun x => ∑ k ∈ Finset.range n, R k x
    have b := h n (by omega)
    --> b : Res c (f n) (R n)
    simp only [Finset.sum_range_succ]
    --> ⊢ Res c (fun x => ∑ k ∈ Finset.range n, f k x + f n x) fun x => ∑ k ∈ Finset.range n, R k x + R n x
    exact ⟨by simpa using a.1.lin b.1 1, fun g hg => ((a.2 g hg).add (b.2 g hg)).congr (fun x => by ring) (by simpa using (form_lin a.1 b.1 hg c 1).symm)⟩

lemma smooth_pd {k : WithTop ℕ∞} {x} (hf : ContDiffAt ℝ (k + 1) f x) (i) : ContDiffAt ℝ k (pd i f) x :=
  (hf.fderiv_right le_rfl).clm_apply contDiffAt_const

lemma res_of {c : ℝ} {R : X → ℝ} (hf : Adm f) (h2 : ∀ x, Reg x → ContDiffAt ℝ 2 f x) (hR : Sq fun x => R x / Dw x)
    (e : ∀ x, Reg x → R x = pot c x * f x - 1 / 2 * ∑ i, pd i (pd i f) x) : Res c f R := by
  refine ⟨hf, fun g hg => (sq_int hR hg.weight).congr (fun x => by have := Dw_pos x; field_simp) ?_⟩
  --> g : X → ℝ;  hg : Adm g  ⊢ ∫ (x : X), R x / Dw x * (Dw x * g x) = form c f g
  obtain ⟨η, k, s⟩ := exists_cut
  --> η : ℕ → X → ℝ;  k : Cut η;  s : ∀ (n : ℕ), HasCompactSupport (η n) ∧ tsupport (η n) ⊆ {x | Reg x}
  rw [form_symm]
  --> ⊢ ∫ (x : X), R x / Dw x * (Dw x * g x) = form c g f
  refine tendsto_nhds_unique (((Dominated.const hR).lim (k.dom hg.weight)).congr fun n => ?_)
    (k.form_lim hg (.const hf.sq) (fun i => .const (hf.grad i)) c)
  --> n : ℕ  ⊢ ∫ (x : X), R x / Dw x * (η n x * (Dw x * g x)) = form c (fun x => η n x * g x) f
  have t : Test fun x => η n x * g x := ⟨smooth_mul (k.smooth n) (s n).2 hg.smooth, (s n).1.mul_right⟩
  have u : tsupport (fun x => η n x * g x) ⊆ {x | Reg x} := tsupport_mul_subset_left.trans (s n).2
  have p (i) : HasInt (fun x => η n x * g x * pd i (pd i f) x) (-∫ x, pd i (fun x => η n x * g x) x * pd i f x) := by
    have j := (smooth_mul (k := 0) (t.1.of_le (by simp)) u fun x hx => smooth_pd (smooth_pd (k := 1) (h2 x hx) i) i).continuous.integrable_of_hasCompactSupport
      (μ := volume) t.2.mul_right
    --> j : Integrable (fun x => η n x * g x * pd i (pd i f) x) volume
    exact ⟨j, integral_mul_fderiv_eq_neg_fderiv_mul_of_integrable (sq_int (t.adm.grad i) (hf.grad i)).1 j (sq_int t.adm.sq (hf.grad i)).1
      (fun x _ => t.1.differentiable one_ne_zero x) fun x hx => (smooth_pd (k := 1) (h2 x (u hx)) i).differentiableAt one_ne_zero⟩
  refine ((((HasInt.sum .univ fun i _ => p i).mul (-1 / 2)).add (sq_int (t.adm.pot c) hf.sq)).ae (ae_reg.mono fun x hx => ?_) ?_).2
  --> x : X;  hx : Reg x
  --> ⊢ -1 / 2 * ∑ i, η n x * g x * pd i (pd i f) x + pot c x * (η n x * g x) * f x = R x / Dw x * (η n x * (Dw x * g x))
  · have := Dw_pos x
    --> this : 0 < Dw x
    rw [e x hx, ← Finset.mul_sum]; field_simp; /-> ⊢ η n x * g x * (-∑ i, pd i (pd i f) x + 2 * pot c x * f x) = η n x * g x * (2 * pot c x * f x - ∑ i, pd i (pd i f) x) -/ ring
  --> ⊢ (-1 / 2 * ∑ i, -∫ (x : X), pd i (fun x => η n x * g x) x * pd i f x) + ∫ (x : X), pot c x * (η n x * g x) * f x = form c (fun x => η n x * g x) f
  · simp only [form, Finset.sum_neg_distrib, ← Finset.mul_sum]; /-> ⊢ (-1 / 2 * -∑ x, ∫ (x_1 : X), pd x (fun x => η n x * g x) x_1 * pd x f x_1) + … = (1 / 2 * ∑ i, ∫ (x : X), pd i (fun x => η n x * g x) x * pd i f x) + ∫ (x : X), pot c x * (η n x * g x) * f x -/ ring

/-- A trial function with a small residual pins the critical coupling between `c - ε` and `c + δ`. -/
theorem temple {c δ ε v w : ℝ} {R : X → ℝ} (r : Res c f R) (hv : HasInt V v) (hV : ∀ x, Reg x → R x ^ 2 * ‖x.1 - x.2‖ ≤ V x)
    (hw : w ≤ rep f) (hc : 137 / 125 ≤ c - ε) (hε : 0 ≤ ε) (hδ : 0 ≤ δ) (hδ' : δ ≤ 1 / 100000)
    (up : form c f f < ε * w) (low : 40 / 3 * v ≤ form c f f + 99 / 100 * δ * w) :
    (∀ l, l ≤ c - ε → form l f f < 0) ∧ ∀ l, c + δ ≤ l → ∀ g, Adm g → 0 ≤ form l g g := by
  have neg (l) (hl : l ≤ c - ε) : form l f f < 0 := by rw [form_shift r.1 l c]; /-> ⊢ form c f f + (l - c) * rep f < 0 -/ nlinarith [rep_nonneg f]
  have o : ovl f ≠ 0 := fun h => (hill_adm r.1 h).not_gt (neg _ (by linarith))
  refine ⟨neg, fun l hl g hg => ?_⟩
  --> l : ℝ;  hl : c + δ ≤ l;  g : X → ℝ;  hg : Adm g
  obtain ⟨h, t, hh, h0, e⟩ : ∃ h t, Adm h ∧ ovl h = 0 ∧ g = fun x => h x + t * f x :=
    ⟨_, ovl g / ovl f, hg.lin r.1 (-ovl g / ovl f), by rw [ovl_lin hg r.1]; field_simp; ring, by ext; /-> x✝ : X  ⊢ g x✝ = g x✝ + -ovl g / ovl f * f x✝ + ovl g / ovl f * f x✝ -/ ring⟩
  have a := hill_adm hh h0
  --> a : 0 ≤ form (51 / 50) h h
  rw [form_shift hh _ c] at a
  --> a : 0 ≤ form c h h + (51 / 50 - c) * rep h
  have b := form_quad hh r.1 c t
  --> b : (form c (fun x => h x + t * f x) fun x => h x + t * f x) = form c h h + 2 * t * form c f h + t ^ 2 * form c f f
  rw [← e] at b
  --> b : form c g g = form c h h + 2 * t * form c f h + t ^ 2 * form c f f
  have k := (((((r.2 h hh).mul (2 * t)).add (hv.mul (t ^ 2 * (40 / 3)))).add (hh.hasRep.mul (3 / 40 + 99 * δ))).add
    ((hg.hasRep.add (r.1.hasRep.mul (-99 / 100 * t ^ 2))).mul δ)).nonneg (ae_reg.mono fun x hx => by
      --> x : X;  hx : Reg x
      --> ⊢ 0 ≤ 2 * t * (R x * h x) + t ^ 2 * (40 / 3) * V x + (3 / 40 + 99 * δ) * (h x ^ 2 / ‖x.1 - x.2‖) + δ * (g x ^ 2 / ‖x.1 - x.2‖ + -99 / 100 * t ^ 2 * (f x ^ 2 / ‖x.1 - x.2‖))
      have p := hx.2.2
      --> p : 0 < ‖x.1 - x.2‖
      have q := sub_nonneg.2 (hV x hx)
      --> q : 0 ≤ V x - R x ^ 2 * ‖x.1 - x.2‖
      refine le_of_le_of_eq (show 0 ≤ t ^ 2 * (40 / 3) * (V x - R x ^ 2 * ‖x.1 - x.2‖) +
        (40 / 3 * (t * R x * ‖x.1 - x.2‖ + 3 / 40 * h x) ^ 2 + δ * (10 * h x + t * f x / 10) ^ 2) / ‖x.1 - x.2‖ by positivity) ?_
      --> ⊢ t ^ 2 * (40 / 3) * (V x - R x ^ 2 * ‖x.1 - x.2‖) + (40 / 3 * (t * R x * ‖x.1 - x.2‖ + 3 / 40 * h x) ^ 2 + δ * (10 * h x + t * f x / 10) ^ 2) / ‖x.1 - x.2‖ = …
      simp only [e]; field_simp; /-> ⊢ (t ^ 2 * 40 ^ 2 * ‖x.1 - x.2‖ * (V x - R x ^ 2 * ‖x.1 - x.2‖) * 10 ^ 2 + ((t * 40 * R x * ‖x.1 - x.2‖ + 3 * h x) ^ 2 * 10 ^ 2 + 40 * 3 * δ * (h x * 10 ^ 2 + t * f x) ^ 2)) * 100 = 10 ^ 2 * ((t * 40 * ‖x.1 - x.2‖ * (3 * R x * h x * 2 + t * 40 * V x) + 3 * h x ^ 2 * (3 + 40 * δ * 99)) * 100 + 40 * 3 * δ * ((h x + t * f x) ^ 2 * 100 + -(t ^ 2 * f x ^ 2 * 99))) -/ ring)
  --> k : 0 ≤ 2 * t * form c f h + t ^ 2 * (40 / 3) * v + (3 / 40 + 99 * δ) * rep h + δ * (rep g + -99 / 100 * t ^ 2 * rep f)
  rw [form_shift hg l c]
  --> ⊢ 0 ≤ form c g g + (l - c) * rep g
  nlinarith [mul_le_mul_of_nonneg_left low (sq_nonneg t), mul_le_mul_of_nonneg_left hw (mul_nonneg hδ (sq_nonneg t)),
    mul_le_mul_of_nonneg_left hl (rep_nonneg g), mul_le_mul_of_nonneg_left (show 3 / 40 + 99 * δ ≤ c - 51 / 50 by linarith) (rep_nonneg h)]
end

/-! ## From the scaled form to the claim -/

lemma energy_iff {Z : ℝ} (hZ : 0 < Z) : EnergyAtLeast 2 1 [(Z, !₂[0, 0, 0])] (-Z ^ 2 / 2) ↔
    ∀ f : X → ℝ, ContDiff ℝ (⊤ : ℕ∞) f → HasCompactSupport f → 0 ≤ form (1 / Z) f f := by
  obtain ⟨T, hT⟩ : ∃ T : (Fin 2 → Space) ≃L[ℝ] X, ∀ x, T x = Z • (x 0, x 1) :=
    ⟨(ContinuousLinearEquiv.finTwoArrow ℝ Space).trans (LinearEquiv.smulOfNeZero ℝ X Z hZ.ne').toContinuousLinearEquiv, fun _ => rfl⟩
  obtain ⟨J, hJ, I⟩ : ∃ J : ℝ, 0 < J ∧ ∀ {F : X → ℝ} {v}, HasInt F v → HasInt (fun x => F (T x)) (J * v) := by
    refine ⟨|(Z ^ Module.finrank ℝ X)⁻¹|, by positivity, fun {F v} h => ?_⟩
    --> F : X → ℝ;  v : ℝ;  h : HasInt F v  ⊢ HasInt (fun x => F (T x)) (|(Z ^ Module.finrank ℝ X)⁻¹| * v)
    have m := volume_preserving_finTwoArrow Space
    --> m : MeasurePreserving (⇑MeasurableEquiv.finTwoArrow) volume volume
    simp only [hT]
    --> ⊢ HasInt (fun x => F (Z • (x 0, x 1))) (|(Z ^ Module.finrank ℝ X)⁻¹| * v)
    exact ⟨m.integrable_comp_of_integrable (h.1.comp_smul hZ.ne'),
      (m.integral_comp' fun x => F (Z • x)).trans (by rw [Measure.integral_comp_smul, h.2, smul_eq_mul])⟩
  have key (f : X → ℝ) (h1 : ContDiff ℝ (⊤ : ℕ∞) f) (h2 : HasCompactSupport f) : (-Z ^ 2 / 2 * ∫ x, (f ∘ T) x ^ 2 ≤
      ∫ x, (kinetic (f ∘ T) x + potential [(Z, !₂[0, 0, 0])] x * (f ∘ T) x ^ 2)) ↔ 0 ≤ form (1 / Z) f f := by
    have t : Test f := ⟨h1.of_le (by simp), h2⟩
    have a : HasInt _ (form (1 / Z) f f) :=
      (HasInt.sum .univ fun i _ => (sq_int (t.adm.grad i) (t.adm.grad i)).mul (1 / 2)).add (sq_int (t.adm.pot (1 / Z)) t.adm.sq)
    --> a : HasInt (fun x => ∑ i, 1 / 2 * (pd i f x * pd i f x) + pot (1 / Z) x * f x * f x) (form (1 / Z) f f)
    have b : HasInt (fun x => (f ∘ T) x ^ 2) _ := I (.of t.cc.sq.int)
    --> b : HasInt (fun x => (f ∘ ⇑T) x ^ 2) (J * ∫ (x : X), f x ^ 2)
    rw [b.2, ((((I a).mul (Z ^ 2)).add (b.mul (-Z ^ 2 / 2))).congr (fun x => ?_) rfl).2, le_add_iff_nonneg_left,
      mul_nonneg_iff_of_pos_left (by positivity), mul_nonneg_iff_of_pos_left hJ]
    --> x : Fin 2 → Space
    --> ⊢ Z ^ 2 * (∑ i, 1 / 2 * (pd i f (T x) * pd i f (T x)) + pot (1 / Z) (T x) * f (T x) * f (T x)) + -Z ^ 2 / 2 * (f ∘ ⇑T) x ^ 2 = …
    have z : (!₂[0, 0, 0] : Space) = 0 := by simp [vec3]
    have e0 (k) : T (Pi.single 0 (EuclideanSpace.single k 1)) = Z • e6 (.inl k) := by rw [hT]; /-> ⊢ Z • (Pi.single 0 (EuclideanSpace.single k 1) 0, Pi.single 0 (EuclideanSpace.single k 1) 1) = Z • e6 (Sum.inl k) -/ rfl
    have e1 (k) : T (Pi.single 1 (EuclideanSpace.single k 1)) = Z • e6 (.inr k) := by rw [hT]; /-> ⊢ Z • (Pi.single 1 (EuclideanSpace.single k 1) 0, Pi.single 1 (EuclideanSpace.single k 1) 1) = Z • e6 (Sum.inr k) -/ rfl
    have p : potential [(Z, !₂[0, 0, 0])] x = Z ^ 2 * (pot (1 / Z) (T x) - 1 / 2) := by
      simp only [potential, z, Fin.sum_univ_two, show Finset.Iio (0 : Fin 2) = ∅ by decide, show Finset.Iio (1 : Fin 2) = {0} by decide,
        pot, hT, Prod.smul_mk, ← smul_sub, norm_smul, norm_of_nonneg hZ.le, Finset.sum_empty, Finset.sum_singleton,
        List.map_cons, List.map_nil, List.sum_cons, List.sum_nil, sub_zero, norm_sub_rev (x 1), div_eq_mul_inv, mul_inv]
      --> ⊢ 0 - (Z * ‖x 0‖⁻¹ + 0) + (1 * ‖x 0 - x 1‖⁻¹ - (Z * ‖x 1‖⁻¹ + 0)) = Z ^ 2 * (1 * 2⁻¹ - 1 * (Z⁻¹ * ‖x 0‖⁻¹) - 1 * (Z⁻¹ * ‖x 1‖⁻¹) + 1 * Z⁻¹ * (1 * (Z⁻¹ * ‖x 0 - x 1‖⁻¹)) - 1 * 2⁻¹)
      generalize ‖x 0‖⁻¹ = a, ‖x 1‖⁻¹ = b, ‖x 0 - x 1‖⁻¹ = c
      --> a b c : ℝ
      --> ⊢ 0 - (Z * a + 0) + (1 * c - (Z * b + 0)) = Z ^ 2 * (1 * 2⁻¹ - 1 * (Z⁻¹ * a) - 1 * (Z⁻¹ * b) + 1 * Z⁻¹ * (1 * (Z⁻¹ * c)) - 1 * 2⁻¹)
      field_simp; /-> ⊢ (0 - (Z * a + 0) + (c - (Z * b + 0))) * 2 = Z * (Z - a * 2 - b * 2) + c * 2 - Z ^ 2 -/ ring
    simp only [p, kinetic, T.comp_right_fderiv, Fin.sum_univ_two, Fin.sum_univ_three, Fintype.sum_sum_type, ContinuousLinearMap.comp_apply,
      ContinuousLinearEquiv.coe_coe, e0, e1, map_smul, smul_eq_mul, pd, Function.comp_apply]
    ring
  refine ⟨fun h f h1 h2 => (key f h1 h2).1 (h _ (h1.comp T.contDiff) (h2.comp_homeomorph T.toHomeomorph) fun i j a b => by omega),
    fun h ψ h1 h2 _ => ?_⟩
  --> h : ∀ (f : X → ℝ), ContDiff ℝ (↑⊤) f → HasCompactSupport f → 0 ≤ form (1 / Z) f f
  --> ψ : (Fin 2 → Space) → ℝ;  h1 : ContDiff ℝ (↑⊤) ψ;  h2 : HasCompactSupport ψ
  --> x✝ : ∀ (i j : Fin 2), i ≠ j → (↑i < 1 ↔ ↑j < 1) → ∀ (x : Fin 2 → Space), ψ (x ∘ ⇑(Equiv.swap i j)) = -ψ x
  --> ⊢ -Z ^ 2 / 2 * ∫ (x : Fin 2 → Space), ψ x ^ 2 ≤ ∫ (x : Fin 2 → Space), kinetic ψ x + potential [(Z, !₂[0, 0, 0])] x * ψ x ^ 2
  have a := h1.comp T.symm.contDiff
  --> a : ContDiff ℝ (↑⊤) (ψ ∘ ⇑T.symm)
  have b : HasCompactSupport (ψ ∘ T.symm) := h2.comp_homeomorph T.symm.toHomeomorph
  have := (key _ a b).2 (h _ a b)
  --> this : -Z ^ 2 / 2 * ∫ (x : Fin 2 → Space), ((ψ ∘ ⇑T.symm) ∘ ⇑T) x ^ 2 ≤ ∫ (x : Fin 2 → Space), kinetic ((ψ ∘ ⇑T.symm) ∘ ⇑T) x + potential [(Z, !₂[0, 0, 0])] x * ((ψ ∘ ⇑T.symm) ∘ ⇑T) x ^ 2
  rwa [show (ψ ∘ T.symm) ∘ T = ψ by ext; simp] at this

instance : (volume : Measure X).IsNegInvariant :=
  ⟨((Measure.measurePreserving_neg (volume : Measure Space)).prod (Measure.measurePreserving_neg (volume : Measure Space))).map_eq⟩

def bumps (n : ℕ) : ContDiffBump (0 : X) := ⟨1 / (n + 1) / 2, 1 / (n + 1), by positivity, half_lt_self (by positivity)⟩

def blur (n : ℕ) (f : X → ℝ) : X → ℝ := convolution ((bumps n).normed volume) f (.lsmul ℝ ℝ) volume

lemma blur_smooth {f : X → ℝ} (h : CC f) (n) : ContDiff ℝ (⊤ : ℕ∞) (blur n f) :=
  (bumps n).hasCompactSupport_normed.contDiff_convolution_left _ (bumps n).contDiff_normed h.1.locallyIntegrable

lemma blur_cc {f : X → ℝ} (h : CC f) (n) : CC (blur n f) :=
  ⟨(blur_smooth h n).continuous, (bumps n).hasCompactSupport_normed.convolution _ h.2⟩

lemma blur_lim {f V : X → ℝ} (h : CC f) (hV : Loc V) :
    Tendsto (fun n => ∫ x, V x * blur n f x ^ 2) atTop (𝓝 (∫ x, V x * f x ^ 2)) := by
  obtain ⟨C, hC⟩ := h.1.bounded_above_of_compact_support h.2
  --> C : ℝ;  hC : ∀ (x : X), ‖f x‖ ≤ C
  obtain ⟨R, hR, hs⟩ := h.2.isBounded.subset_ball_lt 0 0
  --> R : ℝ;  hR : 0 < R;  hs : tsupport f ⊆ Metric.ball 0 R
  let b : ContDiffBump (0 : X) := ⟨R + 1, R + 2, by linarith, by linarith⟩
  have C0 : 0 ≤ C := (norm_nonneg _).trans (hC 0)
  have le (n x) : ‖blur n f x‖ ≤ C * b x := by
    rw [← dist_zero_right]
    --> ⊢ dist (blur n f x) 0 ≤ C * ↑b x
    refine dist_convolution_le (mul_nonneg C0 b.nonneg) (bumps n).support_normed_eq.subset (bumps n).nonneg_normed
      (bumps n).integral_normed h.1.aestronglyMeasurable fun y hy => ?_
    --> y : X;  hy : y ∈ Metric.ball x (bumps n).rOut  ⊢ dist (f y) 0 ≤ C * ↑b x
    by_cases k : f y = 0
    --> k : f y = 0
    · simpa [k] using mul_nonneg C0 b.nonneg
    --> k : ¬f y = 0
    have h1 : dist y 0 < R := hs (subset_tsupport _ k)
    have h2 : dist y x < 1 / (n + 1) := hy
    have h3 : (1 : ℝ) / (n + 1) ≤ 1 := div_le_one_of_le₀ (by simp) (by positivity)
    rw [b.one_of_mem_closedBall (show dist x 0 ≤ R + 1 by linarith [dist_triangle_left x 0 y])]
    --> ⊢ dist (f y) 0 ≤ C * 1
    simpa using hC y
  refine tendsto_integral_of_dominated_convergence _ (fun n => (hV _ (blur_cc h n).sq).1)
    (hV _ (CC.mul ⟨b.continuous, b.hasCompactSupport⟩ (continuous_const (y := C))).sq).norm (fun n => .of_forall fun x => ?_)
    (.of_forall fun x => ((ContDiffBump.convolution_tendsto_right_of_continuous (φ := bumps) tendsto_one_div_add_atTop_nhds_zero_nat h.1 x).pow 2).const_mul _)
  --> n : ℕ;  x : X  ⊢ ‖V x * blur n f x ^ 2‖ ≤ ‖V x * (C * ↑b x) ^ 2‖
  rw [norm_mul, norm_mul, norm_pow, norm_pow]; gcongr; /-> ⊢ ‖blur n f x‖ ≤ ‖C * ↑b x‖ -/ exact (le n x).trans (le_abs_self _)

lemma exists_smooth {f : X → ℝ} {c : ℝ} (hf : Adm f) (h : form c f f < 0) :
    ∃ g, ContDiff ℝ (⊤ : ℕ∞) g ∧ HasCompactSupport g ∧ form c g g < 0 := by
  obtain ⟨g, t, h⟩ : ∃ g, Test g ∧ form c g g < 0 := by
    obtain ⟨η, k, s⟩ := exists_cut
    --> η : ℕ → X → ℝ;  k : Cut η;  s : ∀ (n : ℕ), HasCompactSupport (η n) ∧ tsupport (η n) ⊆ {x | Reg x}
    obtain ⟨n, hn⟩ := ((k.form_lim hf (k.dom hf.sq) (k.dom_pd hf) c).eventually_lt_const h).exists
    --> n : ℕ;  hn : (form c (fun x => η n x * f x) fun x => η n x * f x) < 0
    exact ⟨_, ⟨smooth_mul (k.smooth n) (s n).2 hf.smooth, (s n).1.mul_right⟩, hn⟩
  have d (n i) : pd i (blur n g) = blur n (pd i g) := by
    have l := ((bumps n).integrable_normed (μ := volume)).locallyIntegrable
    --> l : LocallyIntegrable ((bumps n).normed volume) volume
    ext x
    --> x : X  ⊢ pd i (blur n g) x = blur n (pd i g) x
    rw [pd, blur, (t.2.hasFDerivAt_convolution_right _ l t.1 x).fderiv,
      convolution_precompR_apply _ l (t.2.fderiv ℝ) (t.1.continuous_fderiv one_ne_zero)]; /-> ⊢ convolution ((bumps n).normed volume) (fun a => (fderiv ℝ g a) (e6 i)) (ContinuousLinearMap.lsmul ℝ ℝ) volume x = blur n (pd i g) x -/ rfl
  have : Tendsto (fun n => form c (blur n g) (blur n g)) atTop (𝓝 (form c g g)) := by
    simp only [form, d, mul_assoc, ← pow_two, ← integral_const_mul]
    --> ⊢ Tendsto (fun n => (∑ x, ∫ (a : X), 1 / 2 * blur n (pd x g) a ^ 2) + ∫ (x : X), pot c x * blur n g x ^ 2) atTop (𝓝 ((∑ x, ∫ (a : X), 1 / 2 * pd x g a ^ 2) + ∫ (x : X), pot c x * g x ^ 2))
    exact (tendsto_finsetSum _ fun i _ => blur_lim (t.pd i) (.cont continuous_const)).add (blur_lim t.cc (loc_pot c))
  obtain ⟨n, hn⟩ := (this.eventually_lt_const h).exists
  --> n : ℕ;  hn : form c (blur n g) (blur n g) < 0
  exact ⟨_, blur_smooth t.cc n, (blur_cc t.cc n).2, hn⟩

theorem claims {f : X → ℝ} {a b lo hi : ℝ} (hf : Adm f)
    (h : (∀ l, l ≤ a → form l f f < 0) ∧ ∀ l, b ≤ l → ∀ g, Adm g → 0 ≤ form l g g)
    (h1 : b ≤ 1 / lo) (h2 : 1 / hi ≤ a) (h3 : 0 < hi) : Claim lo ∧ ¬Claim hi := by
  refine ⟨fun Z hZ le => (energy_iff hZ).2 fun g p q =>
    h.2 _ (h1.trans (one_div_le_one_div_of_le hZ le)) g (Test.adm ⟨p.of_le (by simp), q⟩), fun c => ?_⟩
  --> c : Claim hi  ⊢ False
  obtain ⟨g, p, q, r⟩ := exists_smooth hf (h.1 _ h2)
  --> g : X → ℝ;  p : ContDiff ℝ (↑⊤) g;  q : HasCompactSupport g;  r : form (1 / hi) g g < 0
  exact r.not_ge ((energy_iff h3).1 (c hi h3 le_rfl) g p q)

/-! ## The Hamiltonian on products in the coordinates `s`, `p` and `z` -/

def sv (x : X) : ℝ := ‖x.1‖ + ‖x.2‖
def tv (x : X) : ℝ := (‖x.1‖ - ‖x.2‖) / sv x
def pv (x : X) : ℝ := 1 - |tv x|
def zv (x : X) : ℝ := 1 - ‖x.1 - x.2‖ / sv x

def nn (y e : Space) : ℝ := inner ℝ y e / ‖y‖
def grad (x : X) (a b c : ℝ) (i : Fin 3 ⊕ Fin 3) : ℝ :=
  a * nn x.1 (e6 i).1 + b * nn x.2 (e6 i).2 + c * nn (x.1 - x.2) ((e6 i).1 - (e6 i).2)

def gram (x : X) (a b c a' b' c' : ℝ) : ℝ := a * a' + b * b' + 2 * c * c'
  + (a * c' + c * a') * ((‖x.1‖ ^ 2 + ‖x.1 - x.2‖ ^ 2 - ‖x.2‖ ^ 2) / (2 * ‖x.1‖ * ‖x.1 - x.2‖))
  + (b * c' + c * b') * ((‖x.2‖ ^ 2 + ‖x.1 - x.2‖ ^ 2 - ‖x.1‖ ^ 2) / (2 * ‖x.2‖ * ‖x.1 - x.2‖))

lemma inner_e3 (y : Space) (k) : inner ℝ y (e3 k) = y k := by simp [e3, EuclideanSpace.inner_single_right]

lemma grad_sum {x : X} (hx : Reg x) (a b c a' b' c' : ℝ) : ∑ i, grad x a b c i * grad x a' b' c' i = gram x a b c a' b' c' := by
  obtain ⟨h1, h2, h3⟩ := hx
  --> h1 : 0 < ‖x.1‖;  h2 : 0 < ‖x.2‖;  h3 : 0 < ‖x.1 - x.2‖
  have : gram x a b c a' b' c' = a / ‖x.1‖ * (a' / ‖x.1‖) * ‖x.1‖ ^ 2 + b / ‖x.2‖ * (b' / ‖x.2‖) * ‖x.2‖ ^ 2
      + 2 * (c / ‖x.1 - x.2‖) * (c' / ‖x.1 - x.2‖) * ‖x.1 - x.2‖ ^ 2
      + (a * c' + c * a') * (‖x.1‖ ^ 2 + ‖x.1 - x.2‖ ^ 2 - ‖x.2‖ ^ 2) / 2 / ‖x.1‖ / ‖x.1 - x.2‖
      + (b * c' + c * b') * (‖x.2‖ ^ 2 + ‖x.1 - x.2‖ ^ 2 - ‖x.1‖ ^ 2) / 2 / ‖x.2‖ / ‖x.1 - x.2‖ := by unfold gram; field_simp
  simp only [this, norm_sq3, grad, nn, Fintype.sum_sum_type, Fin.sum_univ_three, e6, inner_e3, sub_zero, zero_sub,
    inner_neg_right, inner_zero_right, PiLp.sub_apply]
  ring

/-- At `x`, the function `f` has derivatives `a, b, c` along `r₁, r₂, r₁₂`, and Laplacian `d`. -/
def Jet (x : X) (f : X → ℝ) (a b c d : ℝ) : Prop :=
  ContDiffAt ℝ 2 f x ∧ (∀ i, pd i f x = grad x a b c i) ∧ ∑ i, pd i (pd i f) x = d

section
variable {x : X} {f g : X → ℝ} {a b c d a' b' c' d' : ℝ}
lemma c2_near (h : ContDiffAt ℝ 2 f x) : ∀ᶠ y in 𝓝 x, DifferentiableAt ℝ f y :=
  (h.eventually (by simp)).mono fun _ k => k.differentiableAt (by simp)
lemma c2_pd (h : ContDiffAt ℝ 2 f x) (i) : DifferentiableAt ℝ (pd i f) x := (smooth_pd (k := 1) h i).differentiableAt one_ne_zero
lemma pd_congr (h : ∀ᶠ y in 𝓝 x, f y = g y) (i) : pd i f x = pd i g x := by unfold pd; /-> ⊢ (fderiv ℝ f x) (e6 i) = (fderiv ℝ g x) (e6 i) -/ rw [EventuallyEq.fderiv_eq h]
lemma pd_comp {F : ℝ → ℝ} {F' : ℝ} (hF : HasDerivAt F F' (f x)) (hf : DifferentiableAt ℝ f x) (i) :
    pd i (fun x => F (f x)) x = F' * pd i f x := by
  have : HasFDerivAt (fun x => F (f x)) _ x := hF.comp_hasFDerivAt x hf.hasFDerivAt
  --> this : HasFDerivAt (fun x => F (f x)) (F' • fderiv ℝ f x) x
  rw [pd, this.fderiv]; /-> ⊢ (F' • fderiv ℝ f x) (e6 i) = F' * pd i f x -/ rfl

lemma Jet.const (k : ℝ) : Jet x (fun _ => k) 0 0 0 0 := ⟨contDiffAt_const, by simp [grad], by simp⟩

lemma Jet.add (h : Jet x f a b c d) (k : Jet x g a' b' c' d') : Jet x (fun x => f x + g x) (a + a') (b + b') (c + c') (d + d') := by
  have e (i) := ((c2_near h.1).and (c2_near k.1)).mono fun y p => pd_add (i := i) p.1 p.2
  --> e : ∀ (i : Fin 3 ⊕ Fin 3), ∀ᶠ (x : X) in 𝓝 x, pd i (fun x => f x + g x) x = pd i f x + pd i g x
  refine ⟨h.1.add k.1, fun i => by rw [(e i).self_of_nhds, h.2.1, k.2.1]; unfold grad; ring, ?_⟩
  --> ⊢ ∑ i, pd i (pd i fun x => f x + g x) x = d + d'
  simp only [pd_congr (e _), pd_add (c2_pd h.1 _) (c2_pd k.1 _), Finset.sum_add_distrib, h.2.2, k.2.2]

lemma Jet.mul (hx : Reg x) (h : Jet x f a b c d) (k : Jet x g a' b' c' d') : Jet x (fun x => f x * g x)
    (f x * a' + a * g x) (f x * b' + b * g x) (f x * c' + c * g x) (f x * d' + g x * d + 2 * gram x a b c a' b' c') := by
  have e (i) := ((c2_near h.1).and (c2_near k.1)).mono fun y p => pd_mul (i := i) p.1 p.2
  --> e : ∀ (i : Fin 3 ⊕ Fin 3), ∀ᶠ (x : X) in 𝓝 x, pd i (fun x => f x * g x) x = f x * pd i g x + pd i f x * g x
  have df := (c2_near h.1).self_of_nhds
  --> df : DifferentiableAt ℝ f x
  have dg := (c2_near k.1).self_of_nhds
  --> dg : DifferentiableAt ℝ g x
  refine ⟨h.1.mul k.1, fun i => by rw [(e i).self_of_nhds, h.2.1, k.2.1]; unfold grad; ring, ?_⟩
  --> ⊢ ∑ i, pd i (pd i fun x => f x * g x) x = f x * d' + g x * d + 2 * gram x a b c a' b' c'
  simp only [← h.2.2, ← k.2.2, ← grad_sum hx, Finset.mul_sum, ← Finset.sum_add_distrib, ← h.2.1, ← k.2.1]
  --> ⊢ … = ∑ x_1, (f x * pd x_1 (pd x_1 g) x + g x * pd x_1 (pd x_1 f) x + 2 * (pd x_1 f x * pd x_1 g x))
  refine Finset.sum_congr rfl fun i _ => ?_
  --> i : Fin 3 ⊕ Fin 3;  x✝ : i ∈ Finset.univ
  --> ⊢ pd i (pd i fun x => f x * g x) x = f x * pd i (pd i g) x + g x * pd i (pd i f) x + 2 * (pd i f x * pd i g x)
  rw [pd_congr (e i), pd_add (df.fun_mul (c2_pd k.1 i)) ((c2_pd h.1 i).fun_mul dg), pd_mul df (c2_pd k.1 i), pd_mul (c2_pd h.1 i) dg]; /-> ⊢ f x * pd i (pd i g) x + pd i f x * pd i g x + (pd i f x * pd i g x + pd i (pd i f) x * g x) = … -/ ring

lemma Jet.comp (hx : Reg x) (h : Jet x f a b c d) {F F' : ℝ → ℝ} {F'' : ℝ} (h0 : ContDiffAt ℝ 2 F (f x))
    (h1 : ∀ᶠ t in 𝓝 (f x), HasDerivAt F (F' t) t) (h2 : HasDerivAt F' F'' (f x)) :
    Jet x (fun x => F (f x)) (F' (f x) * a) (F' (f x) * b) (F' (f x) * c) (F' (f x) * d + F'' * gram x a b c a b c) := by
  have e (i) := ((h.1.continuousAt.eventually h1).and (c2_near h.1)).mono fun y p => pd_comp p.1 p.2 i
  --> e : ∀ (i : Fin 3 ⊕ Fin 3), ∀ᶠ (x : X) in 𝓝 x, pd i (fun x => F (f x)) x = F' (f x) * pd i f x
  have df := (c2_near h.1).self_of_nhds
  --> df : DifferentiableAt ℝ f x
  refine ⟨h0.comp x h.1, fun i => by rw [(e i).self_of_nhds, h.2.1]; unfold grad; ring, ?_⟩
  --> ⊢ ∑ i, pd i (pd i fun x => F (f x)) x = F' (f x) * d + F'' * gram x a b c a b c
  simp only [← h.2.2, ← grad_sum hx, Finset.mul_sum, ← Finset.sum_add_distrib, ← h.2.1]
  --> ⊢ ∑ i, pd i (pd i fun x => F (f x)) x = ∑ x_1, (F' (f x) * pd x_1 (pd x_1 f) x + F'' * (pd x_1 f x * pd x_1 f x))
  refine Finset.sum_congr rfl fun i _ => ?_
  --> i : Fin 3 ⊕ Fin 3;  x✝ : i ∈ Finset.univ
  --> ⊢ pd i (pd i fun x => F (f x)) x = F' (f x) * pd i (pd i f) x + F'' * (pd i f x * pd i f x)
  rw [pd_congr (e i), pd_mul (f := fun x => F' (f x)) (h2.differentiableAt.comp x df) (c2_pd h.1 i), pd_comp h2 df]; /-> ⊢ F' (f x) * pd i (pd i f) x + F'' * pd i f x * pd i f x = … -/ ring

lemma Jet.congr (h : Jet x f a b c d) (e : ∀ x, f x = g x) (e1 : a = a') (e2 : b = b') (e3 : c = c') (e4 : d = d') : Jet x g a' b' c' d' := by
  rwa [← funext e, ← e1, ← e2, ← e3, ← e4]

lemma jet_norm (L : X →L[ℝ] Space) (h : 0 < ‖L x‖) (hx : Reg x) (e : ∀ i, nn (L x) (L (e6 i)) = grad x a b c i)
    (e' : (∑ i, ‖L (e6 i)‖ ^ 2 - gram x a b c a b c) / ‖L x‖ = d) : Jet x (fun x => ‖L x‖) a b c d := by
  have s (y) (h : 0 < ‖L y‖) : ContDiffAt ℝ 2 (fun x => ‖L x‖) y := L.contDiff.contDiffAt.norm ℝ (norm_pos_iff.1 h)
  have p (i y) (h : 0 < ‖L y‖) : ‖L y‖ * pd i (fun x => ‖L x‖) y = inner ℝ (L y) (L (e6 i)) := by
    have df := (c2_near (s y h)).self_of_nhds
    --> df : DifferentiableAt ℝ (fun x => ‖L x‖) y
    have := pd_mul (i := i) df df
    --> this : pd i (fun x => ‖L x‖ * ‖L x‖) y = ‖L y‖ * pd i (fun x => ‖L x‖) y + pd i (fun x => ‖L x‖) y * ‖L y‖
    simp only [← pow_two] at this
    --> this : pd i (fun x => ‖L x‖ ^ 2) y = ‖L y‖ * pd i (fun x => ‖L x‖) y + pd i (fun x => ‖L x‖) y * ‖L y‖
    rw [pd, L.hasFDerivAt.norm_sq.fderiv] at this
    --> this : (2 • (innerSL ℝ) (L y) ∘SL L) (e6 i) = ‖L y‖ * pd i (fun x => ‖L x‖) y + pd i (fun x => ‖L x‖) y * ‖L y‖
    simp at this; /-> this : 2 * inner ℝ (L y) (L (e6 i)) = ‖L y‖ * pd i (fun x => ‖L x‖) y + pd i (fun x => ‖L x‖) y * ‖L y‖ -/ linarith
  have p' (i) : pd i (fun x => ‖L x‖) x = grad x a b c i := by rw [← e, nn, ← p i x h]; /-> ⊢ pd i (fun x => ‖L x‖) x = ‖L x‖ * pd i (fun x => ‖L x‖) x / ‖L x‖ -/ field_simp
  refine ⟨s x h, p', ?_⟩
  --> ⊢ ∑ i, pd i (pd i fun x => ‖L x‖) x = d
  rw [← e', ← grad_sum hx, ← Finset.sum_sub_distrib, Finset.sum_div]
  --> ⊢ ∑ i, pd i (pd i fun x => ‖L x‖) x = ∑ i, (‖L (e6 i)‖ ^ 2 - grad x a b c i * grad x a b c i) / ‖L x‖
  refine Finset.sum_congr rfl fun i _ => ?_
  --> i : Fin 3 ⊕ Fin 3;  x✝ : i ∈ Finset.univ
  --> ⊢ pd i (pd i fun x => ‖L x‖) x = (‖L (e6 i)‖ ^ 2 - grad x a b c i * grad x a b c i) / ‖L x‖
  have := pd_congr (((s x h).continuousAt.eventually_const_lt h).mono (p i)) i
  --> this : pd i (fun x => ‖L x‖ * pd i (fun x => ‖L x‖) x) x = pd i (fun x => inner ℝ (L x) (L (e6 i))) x
  rw [pd_mul (c2_near (s x h)).self_of_nhds (c2_pd (s x h) i), p'] at this
  --> this : ‖L x‖ * pd i (pd i fun x => ‖L x‖) x + grad x a b c i * grad x a b c i = …
  conv_rhs at this => rw [pd, fderiv_inner_apply ℝ L.differentiableAt (differentiableAt_const _)]; simp
  --> this : ‖L x‖ * pd i (pd i fun x => ‖L x‖) x + grad x a b c i * grad x a b c i = ‖L (e6 i)‖ ^ 2
  rw [← this]; field_simp; /-> ⊢ pd i (pd i fun x => ‖L x‖) x * ‖L x‖ = pd i (pd i fun x => ‖L x‖) x * ‖L x‖ + grad x a b c i ^ 2 - grad x a b c i ^ 2 -/ ring

lemma jet_coords (hx : Reg x) : Jet x sv 1 1 0 (2 / ‖x.1‖ + 2 / ‖x.2‖) ∧
    Jet x tv ((1 - tv x) / sv x) (-(1 + tv x) / sv x) 0 (4 * tv x * (1 / sv x ^ 2 - 1 / (‖x.1‖ * ‖x.2‖))) ∧
    Jet x zv ((1 - zv x) / sv x) ((1 - zv x) / sv x) (-1 / sv x)
      ((3 * (1 - zv x) ^ 2 - 1) / ((1 - zv x) * ‖x.1‖ * ‖x.2‖) - 4 * (1 - zv x) / sv x ^ 2) := by
  have ⟨h1, h2, h3⟩ := hx
  --> h1 : 0 < ‖x.1‖;  h2 : 0 < ‖x.2‖;  h3 : 0 < ‖x.1 - x.2‖
  have j1 : Jet x (fun x => ‖x.1‖) 1 0 0 (2 / ‖x.1‖) := jet_norm (.fst ℝ _ _) h1 hx (by simp [grad]) (by norm_num [gram, e6, e3])
  have j2 : Jet x (fun x => ‖x.2‖) 0 1 0 (2 / ‖x.2‖) := jet_norm (.snd ℝ _ _) h2 hx (by simp [grad]) (by norm_num [gram, e6, e3])
  have j3 : Jet x (fun x => ‖x.1 - x.2‖) 0 0 1 (4 / ‖x.1 - x.2‖) := by
    simpa only [L12_apply] using jet_norm (a := 0) (b := 0) (c := 1) (d := 4 / ‖x.1 - x.2‖) L12 (by rwa [L12_apply]) hx (by simp [grad]) (by norm_num [gram, e6, e3])
  have js : Jet x sv 1 1 0 (2 / ‖x.1‖ + 2 / ‖x.2‖) := (j1.add j2).congr (fun _ => rfl) (by simp) (by simp) (by simp) rfl
  have hs : sv x ≠ 0 := (add_pos h1 h2).ne'
  have ji := js.comp hx (contDiffAt_inv ℝ hs) ((eventually_ne_nhds hs).mono fun t ht => hasDerivAt_inv ht)
    (((hasDerivAt_id' (sv x)).fun_pow 2).fun_inv (pow_ne_zero 2 hs)).fun_neg
  --> ji : Jet x (fun x => (sv x)⁻¹) (-(sv x ^ 2)⁻¹ * 1) (-(sv x ^ 2)⁻¹ * 1) (-(sv x ^ 2)⁻¹ * 0) (-(sv x ^ 2)⁻¹ * (2 / ‖x.1‖ + 2 / ‖x.2‖) + -(-(↑2 * sv x ^ (2 - 1) * 1) / (sv x ^ 2) ^ 2) * gram x 1 1 0 1 1 0)
  refine ⟨js, ((j1.add ((Jet.const (-1)).mul hx j2)).mul hx ji).congr (fun x => by unfold tv; ring) ?_ ?_ ?_ ?_,
    ((Jet.const 1).add (((Jet.const (-1)).mul hx j3).mul hx ji)).congr (fun x => by unfold zv; ring) ?_ ?_ ?_ ?_⟩ <;>
  · simp only [gram, tv, zv, sv, sub_sub_cancel, Nat.cast_ofNat, Nat.reduceSub]; field_simp; try ring

def Bop (t v : ℝ) (d : ℕ → ℕ → ℝ) : ℝ := t * v * (1 - t ^ 2) * d 1 0 + t ^ 2 * (1 - v ^ 2) * d 0 1

/-- With `t = 1 - p` and `v = 1 - z`, and the derivatives `d` of `P(p, z)`, the residual of `exp(-a s) P` is
`exp(-a s) (Q₀ + s Q₁ + s² Q₂) / (s² v (1 - t²))`. The last case is just `p P`. -/
def Qop (c a t v : ℝ) (d : ℕ → ℕ → ℝ) : ℕ → ℝ
  | 0 => -(1 + t ^ 2) * (v * (1 - t ^ 2) * d 2 0 + (1 - v ^ 2) * (2 * t * d 1 1 + v * d 0 2)) - 2 * v * t * (1 + 3 * t ^ 2) * d 1 0
      + ((1 + 3 * t ^ 2) * (1 - v ^ 2) + (1 + t ^ 2) * (1 - 3 * v ^ 2)) * d 0 1 - 4 * Bop t v d
  | 1 => 2 * a * Bop t v d + (4 * (a - 1) * v + c * (1 - t ^ 2)) * d 0 0
  | 2 => (1 / 2 - a ^ 2) * v * (1 - t ^ 2) * d 0 0
  | _ => (1 - t) * d 0 0

def resid (c a : ℝ) (x : X) (d : ℕ → ℕ → ℝ) : ℝ :=
  let Q := Qop c a (1 - pv x) (1 - zv x) d
  exp (-(a * sv x)) * (Q 0 + sv x * Q 1 + sv x ^ 2 * Q 2) * (sv x / (4 * ‖x.1‖ * ‖x.2‖ * ‖x.1 - x.2‖))

lemma glue {f g f' g' : ℝ → ℝ} (hf : ∀ t, HasDerivAt f (f' t) t) (hg : ∀ t, HasDerivAt g (g' t) t) (e : f 0 = g 0) (e' : f' 0 = g' 0) (t : ℝ) :
    HasDerivAt (fun t => if 0 ≤ t then f t else g t) (if 0 ≤ t then f' t else g' t) t := by
  rcases lt_trichotomy t 0 with h | rfl | h
  --> h : t < 0
  · rw [if_neg h.not_ge]; /-> ⊢ HasDerivAt (fun t => if 0 ≤ t then f t else g t) (g' t) t -/ exact (hg t).congr_of_eventuallyEq ((eventually_lt_nhds h).mono fun s k => if_neg k.not_ge)
  --> ⊢ HasDerivAt (fun t => if 0 ≤ t then f t else g t) (if 0 ≤ 0 then f' 0 else g' 0) 0
  · rw [if_pos le_rfl, ← hasDerivWithinAt_univ, ← Iio_union_Ici (a := 0)]
    --> ⊢ HasDerivWithinAt (fun t => if 0 ≤ t then f t else g t) (f' 0) (Iio 0 ∪ Ici 0) 0
    exact .union (e' ▸ (hg 0).hasDerivWithinAt.congr (fun s k => if_neg (not_le.2 k)) (by simp [e])) ((hf 0).hasDerivWithinAt.congr (fun s k => if_pos k) (by simp))
  --> h : 0 < t
  · rw [if_pos h.le]; /-> ⊢ HasDerivAt (fun t => if 0 ≤ t then f t else g t) (f' t) t -/ exact (hf t).congr_of_eventuallyEq ((eventually_gt_nhds h).mono fun s k => if_pos k.le)

/-- A function with all of its derivatives. -/
def Tower (g : ℕ → ℝ → ℝ) : Prop := ∀ m t, HasDerivAt (g m) (g (m + 1) t) t

lemma Tower.cont {g} (h : Tower g) (m) : Continuous (g m) := continuous_iff_continuousAt.2 fun t => (h m t).continuousAt

lemma Jet.comp' (hx : Reg x) (h : Jet x f a b c d) {F F' F'' : ℝ → ℝ} (h1 : ∀ t, HasDerivAt F (F' t) t)
    (h2 : ∀ t, HasDerivAt F' (F'' t) t) (h3 : Continuous F'') :
    Jet x (fun x => F (f x)) (F' (f x) * a) (F' (f x) * b) (F' (f x) * c) (F' (f x) * d + F'' (f x) * gram x a b c a b c) := by
  refine h.comp hx (ContDiff.contDiffAt ?_) (.of_forall h1) (h2 _)
  --> ⊢ ContDiff ℝ 2 F
  rw [show (2 : WithTop ℕ∞) = 1 + 1 from rfl, contDiff_succ_iff_deriv, contDiff_one_iff_deriv,
    funext fun t => (h1 t).deriv, funext fun t => (h2 t).deriv]
  --> ⊢ Differentiable ℝ F ∧ (1 = ⊤ → AnalyticOn ℝ F univ) ∧ Differentiable ℝ F' ∧ Continuous F''
  exact ⟨fun t => (h1 t).differentiableAt, by simp, fun t => (h2 t).differentiableAt, h3⟩

lemma bd_tv : Bd tv := ⟨by unfold tv sv; fun_prop, 1, fun x ⟨h1, h2, _⟩ => by
  --> ⊢ |tv x| ≤ 1
  rw [tv, sv, abs_div, abs_of_pos (add_pos h1 h2), div_le_one (add_pos h1 h2), abs_le]; /-> ⊢ -(‖x.1‖ + ‖x.2‖) ≤ ‖x.1‖ - ‖x.2‖ ∧ ‖x.1‖ - ‖x.2‖ ≤ ‖x.1‖ + ‖x.2‖ -/ constructor <;> linarith⟩

lemma bd_zv : Bd zv := ⟨by unfold zv sv; fun_prop, 1, fun x ⟨h1, h2, _⟩ => by
  --> ⊢ |zv x| ≤ 1
  have a : 0 ≤ ‖x.1 - x.2‖ / sv x := by unfold sv; /-> ⊢ 0 ≤ ‖x.1 - x.2‖ / (‖x.1‖ + ‖x.2‖) -/ positivity
  have b : ‖x.1 - x.2‖ / sv x ≤ 1 := (div_le_one (add_pos h1 h2)).2 (norm_sub_le _ _)
  rw [zv, abs_le]; /-> ⊢ -1 ≤ 1 - ‖x.1 - x.2‖ / sv x ∧ 1 - ‖x.1 - x.2‖ / sv x ≤ 1 -/ constructor <;> linarith⟩

lemma bd_exp (ha : 0 < a) (n : ℕ) : Bd fun x => sv x ^ n * exp (-(a * sv x)) :=
  ⟨by unfold sv; fun_prop, n.factorial / a ^ n, fun x hx => by
    --> ⊢ |(fun x => sv x ^ n * rexp (-(a * sv x))) x| ≤ ↑n.factorial / a ^ n
    have s : 0 < sv x := add_pos hx.1 hx.2.1
    have := pow_div_factorial_le_exp (a * sv x) (by positivity) n
    --> this : (a * sv x) ^ n / ↑n.factorial ≤ rexp (a * sv x)
    rw [div_le_iff₀ (by positivity), mul_pow] at this
    --> this : a ^ n * sv x ^ n ≤ rexp (a * sv x) * ↑n.factorial
    dsimp only
    --> ⊢ |sv x ^ n * rexp (-(a * sv x))| ≤ ↑n.factorial / a ^ n
    rw [abs_of_pos (by positivity), exp_neg, ← div_eq_mul_inv, div_le_div_iff₀ (by positivity) (by positivity)]; /-> ⊢ sv x ^ n * a ^ n ≤ ↑n.factorial * rexp (a * sv x) -/ linarith⟩

lemma bd_nn (y : X → Space) (e : Space) (hy : Continuous y := by fun_prop) : Bd fun x => nn (y x) e :=
  ⟨by unfold nn; fun_prop, ‖e‖, fun x _ => by
    --> ⊢ |(fun x => nn (y x) e) x| ≤ ‖e‖
    simp only [nn, abs_div, abs_norm]; /-> ⊢ |inner ℝ (y x) e| / ‖y x‖ ≤ ‖e‖ -/ exact div_le_of_le_mul₀ (by positivity) (by positivity) ((abs_real_inner_le_norm _ _).trans (mul_comm _ _).le)⟩

set_option maxHeartbeats 2000000 in
/-- The condition `g 1 1 = 0` makes the product twice differentiable where `r₁ = r₂`. -/
theorem res_product {g h : ℕ → ℝ → ℝ} (hg : Tower g) (hh : Tower h) (g0 : g 1 1 = 0) (ha : 0 < a) (c : ℝ) :
    Res c (fun x => exp (-(a * sv x)) * (g 0 (pv x) * h 0 (zv x))) fun x => resid c a x fun m n => g m (pv x) * h n (zv x) := by
  have cg0 := hg.cont 0; have cg1 := hg.cont 1; have cg2 := hg.cont 2
  --> cg0 : Continuous (g 0);  cg1 : Continuous (g 1);  cg2 : Continuous (g 2)
  have ch0 := hh.cont 0; have ch1 := hh.cont 1; have ch2 := hh.cont 2
  --> ch0 : Continuous (h 0);  ch1 : Continuous (h 1);  ch2 : Continuous (h 2)
  obtain ⟨G, G1, G2, eG⟩ : ∃ G : ℝ → ℝ, (∀ t, HasDerivAt (fun t => g 0 (1 - |t|)) (G t) t) ∧ (∀ t, HasDerivAt G (g 2 (1 - |t|)) t) ∧
      ∀ t, |t| = t ∧ G t = -g 1 (1 - |t|) ∨ |t| = -t ∧ G t = g 1 (1 - |t|) := by
    have e (m) (t : ℝ) : g m (1 - |t|) = if 0 ≤ t then g m (1 - t) else g m (1 + t) := by
      split_ifs with k; rw [abs_of_nonneg k]; /-> k : ¬0 ≤ t  ⊢ g m (1 - |t|) = g m (1 + t) -/ rw [abs_of_neg (not_le.1 k), sub_neg_eq_add]
    have l (m t) := (hg m (1 - t)).comp_const_sub 1 t
    --> l : ∀ (m : ℕ) (t : ℝ), HasDerivAt (fun x => g m (1 - x)) (-g (m + 1) (1 - t)) t
    have r (m t) := (hg m (1 + t)).comp_const_add 1 t
    --> r : ∀ (m : ℕ) (t : ℝ), HasDerivAt (fun x => g m (1 + x)) (g (m + 1) (1 + t)) t
    refine ⟨fun t => if 0 ≤ t then -g 1 (1 - t) else g 1 (1 + t), ?_, ?_, fun t => ?_⟩ <;> simp only [e]
    --> ⊢ ∀ (t : ℝ), HasDerivAt (fun t => if 0 ≤ t then g 0 (1 - t) else g 0 (1 + t)) (if 0 ≤ t then -g 1 (1 - t) else g 1 (1 + t)) t
    · exact glue (l 0) (r 0) (by simp) (by simp [g0])
    --> ⊢ ∀ (t : ℝ), HasDerivAt (fun t => if 0 ≤ t then -g 1 (1 - t) else g 1 (1 + t)) (if 0 ≤ t then g 2 (1 - t) else g 2 (1 + t)) t
    · exact glue (fun t => by simpa using (l 1 t).fun_neg) (r 1) (by simp [g0]) (by simp)
    --> t : ℝ
    --> ⊢ (|t| = t ∧ (if 0 ≤ t then -g 1 (1 - t) else g 1 (1 + t)) = -if 0 ≤ t then g 1 (1 - t) else g 1 (1 + t)) ∨ |t| = -t ∧ (if 0 ≤ t then -g 1 (1 - t) else g 1 (1 + t)) = if 0 ≤ t then g 1 (1 - t) else g 1 (1 + t)
    · split_ifs with k; exact .inl ⟨abs_of_nonneg k, rfl⟩; /-> k : ¬0 ≤ t  ⊢ |t| = t ∧ g 1 (1 + t) = -g 1 (1 + t) ∨ |t| = -t ∧ g 1 (1 + t) = g 1 (1 + t) -/ exact .inr ⟨abs_of_neg (not_le.1 k), rfl⟩
  have cG : Continuous G := continuous_iff_continuousAt.2 fun t => (G2 t).continuousAt
  have E (t) : HasDerivAt (fun t => exp (-(a * t))) (exp (-(a * t)) * -a) t := by simpa using ((hasDerivAt_id' t).const_mul a).fun_neg.exp
  have J (x) (hx : Reg x) := ((jet_coords hx).1.comp' hx E (fun t => (E t).mul_const (-a)) (by fun_prop)).mul hx
    (((jet_coords hx).2.1.comp' hx G1 G2 (by fun_prop)).mul hx ((jet_coords hx).2.2.comp' hx (hh 0) (hh 1) ch2))
  simp only [← pv.eq_1, Nat.reduceAdd] at J
  have env : Sq fun x => exp (-(a / 2 * sv x)) * Dw x := envelope (half_pos ha)
  have be := bd_exp (half_pos ha)
  --> be : ∀ (n : ℕ), Bd fun x => sv x ^ n * rexp (-(a / 2 * sv x))
  have ee (x) : exp (-(a * sv x)) = exp (-(a / 2 * sv x)) * exp (-(a / 2 * sv x)) := by rw [← exp_add]; congr 1; /-> ⊢ -(a * sv x) = -(a / 2 * sv x) + -(a / 2 * sv x) -/ ring
  have b0 := bd_tv.comp2 (fun t z => g 0 (1 - |t|) * h 0 z) bd_zv
  --> b0 : Bd fun x => g 0 (1 - |tv x|) * h 0 (zv x)
  refine res_of ⟨fun x hx => (J x hx).1.of_le (by simp), ((be 0).mul b0).sq env fun x _ => by rw [ee, pv]; ring, fun i => ?_⟩
    (fun x hx => (J x hx).1) ?_ fun x hx => ?_
  --> i : Fin 3 ⊕ Fin 3  ⊢ Sq (pd i fun x => rexp (-(a * sv x)) * (g 0 (pv x) * h 0 (zv x)))
  · have bs : Bd fun x => 1 / sv x / Dw x := bd_div (fun x hx =>
      (one_div_le_one_div_of_le hx.1 (le_add_of_nonneg_right hx.2.1.le)).trans (le_Dw x).2.1) (by unfold sv; fun_prop) fun x => by unfold sv; /-> x : X  ⊢ 0 ≤ 1 / (‖x.1‖ + ‖x.2‖) -/ positivity
    have n1 := bd_nn (·.1) (e6 i).1
    --> n1 : Bd fun x => nn x.1 (e6 i).1
    have n2 := bd_nn (·.2) (e6 i).2
    --> n2 : Bd fun x => nn x.2 (e6 i).2
    have n3 := bd_nn (fun x => x.1 - x.2) ((e6 i).1 - (e6 i).2)
    --> n3 : Bd fun x => nn (x.1 - x.2) ((e6 i).1 - (e6 i).2)
    refine ((be 0).mul (((((Bd.const (-a)).mul bd0).mul b0).mul (n1.add n2)).add (bs.mul
      (((n1.mul (bd_tv.comp2 (fun t z => G t * h 0 z * (1 - t) + g 0 (1 - |t|) * h 1 z * (1 - z)) bd_zv)).add
      (n2.mul (bd_tv.comp2 (fun t z => -G t * h 0 z * (1 + t) + g 0 (1 - |t|) * h 1 z * (1 - z)) bd_zv))).add
      (n3.mul (bd_tv.comp2 (fun t z => -g 0 (1 - |t|) * h 1 z) bd_zv)))))).sq env fun x hx => ?_
    --> x : X;  hx : Reg x  ⊢ (long)
    have := Dw_pos x
    --> this : 0 < Dw x  ⊢ (long)
    have s : 0 < sv x := add_pos hx.1 hx.2.1
    rw [(J x hx).2.1, grad, ee, pv]; generalize exp _ = e; field_simp; /-> e : ℝ  ⊢ (long) -/ ring
  --> ⊢ Sq fun x => (resid c a x fun m n => g m (pv x) * h n (zv x)) / Dw x
  · have q (j) (hj : j < 3) := bd_tv.comp2 (fun t z => Qop c a (1 - (1 - |t|)) (1 - z) (fun m n => g m (1 - |t|) * h n z) j) bd_zv
      (by interval_cases j <;> simp only [Qop, Bop] <;> fun_prop)
    --> q : ∀ j < 3, Bd fun x => Qop c a (1 - (1 - |tv x|)) (1 - zv x) (fun m n => g m (1 - |tv x|) * h n (zv x)) j
    refine (((((be 0).mul (q 0 (by simp))).add ((be 1).mul (q 1 (by simp)))).add ((be 2).mul (q 2 (by simp)))).mul
      (((bd1.add bd2).mul bd12).mul (Bd.const (1 / 4)))).sq env fun x ⟨h1, h2, h3⟩ => ?_
    --> x : X;  x✝ : Reg x;  h1 : 0 < ‖x.1‖;  h2 : 0 < ‖x.2‖;  h3 : 0 < ‖x.1 - x.2‖  ⊢ (long)
    have := Dw_pos x
    --> this : 0 < Dw x  ⊢ (long)
    simp only [resid, ee, pv]; generalize exp _ = e; generalize Qop _ _ _ _ _ = Q; rw [sv]; field_simp; /-> e : ℝ;  Q : ℕ → ℝ  ⊢ e ^ 2 * (Q 0 + (‖x.1‖ + ‖x.2‖) * Q 1 + (‖x.1‖ + ‖x.2‖) ^ 2 * Q 2) * (‖x.2‖ + ‖x.1‖) = e ^ 2 * (‖x.1‖ + ‖x.2‖) * (Q 0 + (‖x.1‖ + ‖x.2‖) * Q 1 + (‖x.1‖ + ‖x.2‖) ^ 2 * Q 2) -/ ring
  --> x : X;  hx : Reg x
  --> ⊢ (resid c a x fun m n => g m (pv x) * h n (zv x)) = pot c x * (rexp (-(a * sv x)) * (g 0 (pv x) * h 0 (zv x))) - 1 / 2 * ∑ i, pd i (pd i fun x => …) x
  · rw [(J x hx).2.2]
    obtain ⟨h1, h2, h3⟩ := hx
    --> h1 : 0 < ‖x.1‖;  h2 : 0 < ‖x.2‖;  h3 : 0 < ‖x.1 - x.2‖  ⊢ (long)
    have t : 1 - pv x = |tv x| := sub_sub_cancel _ _
    rcases eG (tv x) with ⟨p, q⟩ | ⟨p, q⟩ <;>
    · rw [← pv.eq_1] at q
      simp only [resid, Qop, Bop, t, p, q, gram, pot]
      generalize exp _ = e, g 0 _ = u0, g 1 _ = u1, g 2 _ = u2, h 0 _ = v0, h 1 _ = v1, h 2 _ = v2
      simp only [tv, zv, sv, sub_sub_cancel]
      generalize ‖x.1‖ = r1, ‖x.2‖ = r2, ‖x.1 - x.2‖ = u at h1 h2 h3 ⊢
      field_simp; ring
end

/-! ## The six-dimensional integrals -/

def yv (x : X) : ℝ := zv x / pv x

/-- The density of volume with respect to `ds dp dy`. -/
def jac (x : X) : ℝ := 4 * sv x ^ 2 * ‖x.1 - x.2‖ * ‖x.1‖ * ‖x.2‖ * pv x

def pr (a b : ℝ) : ℝ := 1 - |(a - b) / (a + b)|

lemma pr_eq {a b : ℝ} (ha : 0 < a) (hb : 0 < b) : |a - b| = (a + b) * (1 - pr a b) ∧ 0 < pr a b := by
  rw [pr, abs_div, abs_of_pos (add_pos ha hb), sub_pos, div_lt_one (add_pos ha hb), abs_lt]
  --> ⊢ |a - b| = (a + b) * (1 - (1 - |a - b| / (a + b))) ∧ -(a + b) < a - b ∧ a - b < a + b
  exact ⟨by field_simp; ring, by linarith, by linarith⟩

lemma lint_angle (x : Space) (hx : 0 < ‖x‖) (b : ℕ) {K : ℝ → ENNReal} (hK : Measurable K) :
    ∫⁻ y : Space, K ‖y‖ * .ofReal (yv (x, y) ^ b / jac (x, y)) =
      ∫⁻ r in Ioi 0, K r * .ofReal (π / (2 * (b + 1) * ‖x‖ ^ 2 * (‖x‖ + r))) := by
  obtain ⟨T, hT⟩ : ∃ T : Space ≃ₗᵢ[ℝ] Space, T (sph ‖x‖ 0 0) = x := ⟨_, Submodule.reflection_sub (norm_sph hx.le 0 0)⟩
  have e (y) : ‖x - T y‖ = ‖sph ‖x‖ 0 0 - y‖ := by rw [← T.norm_map (_ - y), map_sub, hT]
  rw [← T.measurePreserving.lintegral_comp_emb T.toHomeomorph.measurableEmbedding]
  --> ⊢ ∫⁻ (a : Space), K ‖T a‖ * ENNReal.ofReal (yv (x, T a) ^ b / jac (x, T a)) ∂volume = …
  simp only [yv, jac, zv, pv, tv, sv, e, T.norm_map, ← pr.eq_1]
  --> ⊢ ∫⁻ (a : Space), K ‖a‖ * ENNReal.ofReal (((1 - ‖sph ‖x‖ 0 0 - a‖ / (‖x‖ + ‖a‖)) / pr ‖x‖ ‖a‖) ^ b / (4 * (‖x‖ + ‖a‖) ^ 2 * ‖sph ‖x‖ 0 0 - a‖ * ‖x‖ * ‖a‖ * pr ‖x‖ ‖a‖)) ∂volume = …
  generalize ‖x‖ = a at hx
  --> a : ℝ;  hx : 0 < a
  --> ⊢ ∫⁻ (a_1 : Space), K ‖a_1‖ * ENNReal.ofReal (((1 - ‖sph a 0 0 - a_1‖ / (a + ‖a_1‖)) / pr a ‖a_1‖) ^ b / (4 * (a + ‖a_1‖) ^ 2 * ‖sph a 0 0 - a_1‖ * a * ‖a_1‖ * pr a ‖a_1‖)) ∂volume = ∫⁻ (r : ℝ) in Ioi 0, K r * ENNReal.ofReal (π / (2 * (↑b + 1) * a ^ 2 * (a + r)))
  rw [lint_sph _ (by unfold pr; /-> ⊢ Measurable fun a_1 => K ‖a_1‖ * ENNReal.ofReal ((… / (1 - |(a - ‖a_1‖) / (a + ‖a_1‖)|)) ^ b / (… * (1 - |(a - ‖a_1‖) / (a + ‖a_1‖)|))) -/ fun_prop)]
  --> ⊢ ∫⁻ (r : ℝ) in Ioi 0, ∫⁻ (θ : ℝ) in Ioo 0 π, ∫⁻ (φ : ℝ) in Ioo (-π) π, ENNReal.ofReal (r ^ 2 * sin θ) * (K ‖sph r θ φ‖ * ENNReal.ofReal (((1 - ‖sph a 0 0 - sph r θ φ‖ / (a + ‖sph r θ φ‖)) / pr a ‖sph r θ φ‖) ^ b / (4 * (a + ‖sph r θ φ‖) ^ 2 * ‖sph a 0 0 - sph r θ φ‖ * a * ‖sph r θ φ‖ * pr a ‖sph r θ φ‖))) = …
  refine setLIntegral_congr_fun measurableSet_Ioi fun r (hr : 0 < r) => ?_
  --> r : ℝ;  hr : 0 < r
  --> ⊢ ∫⁻ (θ : ℝ) in Ioo 0 π, ∫⁻ (φ : ℝ) in Ioo (-π) π, ENNReal.ofReal (r ^ 2 * sin θ) * (K ‖sph r θ φ‖ * ENNReal.ofReal (((1 - ‖sph a 0 0 - sph r θ φ‖ / (a + ‖sph r θ φ‖)) / pr a ‖sph r θ φ‖) ^ b / (4 * (a + ‖sph r θ φ‖) ^ 2 * ‖sph a 0 0 - sph r θ φ‖ * a * ‖sph r θ φ‖ * pr a ‖sph r θ φ‖))) = K r * ENNReal.ofReal (π / (2 * (↑b + 1) * a ^ 2 * (a + r)))
  obtain ⟨p1, p2⟩ := pr_eq hx hr
  --> p1 : |a - r| = (a + r) * (1 - pr a r);  p2 : 0 < pr a r
  have n (θ φ) : ‖sph a 0 0 - sph r θ φ‖ = √(a ^ 2 + r ^ 2 - 2 * a * r * cos θ) := by
    rw [← sqrt_sq (norm_nonneg _), norm_sq3]; congr 1; simp [sph]
    --> ⊢ (a - r * cos θ) ^ 2 + (r * sin θ * cos φ) ^ 2 + (r * sin θ * sin φ) ^ 2 = a ^ 2 + r ^ 2 - 2 * a * r * cos θ
    linear_combination r ^ 2 * sin_sq_add_cos_sq θ + (r * sin θ) ^ 2 * sin_sq_add_cos_sq φ
  simp only [n, norm_sph hr.le, setLIntegral_const, volume_Ioo]
  --> ⊢ ∫⁻ (θ : ℝ) in Ioo 0 π, ENNReal.ofReal (r ^ 2 * sin θ) * (K r * ENNReal.ofReal (((1 - √(a ^ 2 + r ^ 2 - 2 * a * r * cos θ) / (a + r)) / pr a r) ^ b / (4 * (a + r) ^ 2 * √(a ^ 2 + r ^ 2 - 2 * a * r * cos θ) * a * r * pr a r))) * ENNReal.ofReal (π - -π) = …
  generalize pr a r = p at p1 p2
  --> p : ℝ;  p1 : |a - r| = (a + r) * (1 - p);  p2 : 0 < p
  --> ⊢ ∫⁻ (θ : ℝ) in Ioo 0 π, ENNReal.ofReal (r ^ 2 * sin θ) * (K r * ENNReal.ofReal ((… / p) ^ b / (… * p))) * ENNReal.ofReal (π - -π) = …
  simp only [mul_left_comm _ (K r), mul_assoc (K r)]
  --> ⊢ ∫⁻ (θ : ℝ) in Ioo 0 π, K r * (ENNReal.ofReal (r ^ 2 * sin θ) * … * ENNReal.ofReal (π - -π)) = …
  rw [lintegral_const_mul _ (by fun_prop)]; congr 1
  --> ⊢ ∫⁻ (a_1 : ℝ) in Ioo 0 π, ENNReal.ofReal (r ^ 2 * sin a_1) * ENNReal.ofReal (((1 - √(a ^ 2 + r ^ 2 - 2 * a * r * cos a_1) / (a + r)) / p) ^ b / (4 * (a + r) ^ 2 * √(a ^ 2 + r ^ 2 - 2 * a * r * cos a_1) * a * r * p)) * ENNReal.ofReal (π - -π) = …
  have pos (θ) (h : θ ∈ Ioo 0 π) : 0 < a ^ 2 + r ^ 2 - 2 * a * r * cos θ := by
    have := sin_pos_of_mem_Ioo h
    --> this : 0 < sin θ
    exact lt_of_lt_of_eq (show 0 < (a - r * cos θ) ^ 2 + (r * sin θ) ^ 2 by positivity) (by linear_combination r ^ 2 * sin_sq_add_cos_sq θ)
  rw [lintegral_mul_const _ (by fun_prop), setLIntegral_congr_fun measurableSet_Ioo fun θ h =>
      (ENNReal.ofReal_mul (mul_nonneg (sq_nonneg r) (sin_pos_of_mem_Ioo h).le)).symm,
    lint_ftc (F := fun θ => -1 / (4 * (b + 1) * a ^ 2 * (a + r)) * ((1 - √(a ^ 2 + r ^ 2 - 2 * a * r * cos θ) / (a + r)) / p) ^ (b + 1))
      pi_pos.le (by fun_prop) (fun θ h => ?_) (fun θ h => ?_), ← ENNReal.ofReal_mul' (by linarith [pi_pos])]
  --> ⊢ ENNReal.ofReal ((-1 / (4 * (↑b + 1) * a ^ 2 * (a + r)) * ((1 - √(a ^ 2 + r ^ 2 - 2 * a * r * cos π) / (a + r)) / p) ^ (b + 1) - -1 / (4 * (↑b + 1) * a ^ 2 * (a + r)) * ((1 - √(a ^ 2 + r ^ 2 - 2 * a * r * cos 0) / (a + r)) / p) ^ (b + 1)) * (π - -π)) = …
  · congr 1
    --> ⊢ … * (π - -π) = π / (2 * (↑b + 1) * a ^ 2 * (a + r))
    rw [show a ^ 2 + r ^ 2 - 2 * a * r * cos π = (a + r) ^ 2 by simp; ring, show a ^ 2 + r ^ 2 - 2 * a * r * cos 0 = (a - r) ^ 2 by simp; /-> ⊢ a ^ 2 + r ^ 2 - 2 * a * r = (a - r) ^ 2 -/ ring,
      sqrt_sq (add_pos hx hr).le, sqrt_sq_eq_abs, p1]
    --> ⊢ (… * ((1 - (a + r) / (a + r)) / p) ^ (b + 1) - … * ((1 - (a + r) * (1 - p) / (a + r)) / p) ^ (b + 1)) * (π - -π) = …
    simp [(add_pos hx hr).ne', p2.ne']; field_simp; /-> ⊢ (1 + 1) * 2 = 4 -/ ring
  --> θ : ℝ;  h : θ ∈ Ioo 0 π
  --> ⊢ HasDerivAt (fun θ => -1 / (4 * (↑b + 1) * a ^ 2 * (a + r)) * ((1 - √(a ^ 2 + r ^ 2 - 2 * a * r * cos θ) / (a + r)) / p) ^ (b + 1)) (r ^ 2 * sin θ * (((1 - √(a ^ 2 + r ^ 2 - 2 * a * r * cos θ) / (a + r)) / p) ^ b / (4 * (a + r) ^ 2 * √(a ^ 2 + r ^ 2 - 2 * a * r * cos θ) * a * r * p))) θ
  · have u := sqrt_pos.2 (pos θ h)
    --> u : 0 < √(a ^ 2 + r ^ 2 - 2 * a * r * cos θ)
    refine ((((((((hasDerivAt_cos θ).const_mul _).const_sub _).sqrt (pos θ h).ne').div_const _).const_sub _).div_const _).fun_pow _).const_mul _ |>.congr_deriv ?_
    --> ⊢ … * (↑(b + 1) * … ^ (b + 1 - 1) * (-(-(2 * a * r * -sin θ) / (2 * …) / (a + r)) / p)) = r ^ 2 * sin θ * (((1 - … / (a + r)) / p) ^ b / (4 * (a + r) ^ 2 * √(a ^ 2 + r ^ 2 - 2 * a * r * cos θ) * a * r * p))
    simp only [Nat.add_sub_cancel]; push_cast
    --> ⊢ … * ((↑b + 1) * … * (-(-(2 * a * r * -sin θ) / (2 * …) / (a + r)) / p)) = r ^ 2 * sin θ * (((1 - √(a ^ 2 + r ^ 2 - 2 * a * r * cos θ) / (a + r)) / p) ^ b / (4 * (a + r) ^ 2 * √(a ^ 2 + r ^ 2 - 2 * a * r * cos θ) * a * r * p))
    generalize √_ = U at u ⊢; generalize (_ : ℝ) ^ b = Y; /-> U : ℝ;  u : 0 < U;  Y : ℝ  ⊢ … * ((↑b + 1) * Y * (-(-(2 * a * r * -sin θ) / (2 * U) / (a + r)) / p)) = r ^ 2 * sin θ * (Y / (4 * (a + r) ^ 2 * U * a * r * p)) -/ field_simp
  --> θ : ℝ;  h : θ ∈ Ioo 0 π
  --> ⊢ 0 ≤ r ^ 2 * sin θ * (((1 - √(a ^ 2 + r ^ 2 - 2 * a * r * cos θ) / (a + r)) / p) ^ b / (4 * (a + r) ^ 2 * √(a ^ 2 + r ^ 2 - 2 * a * r * cos θ) * a * r * p))
  · have := sin_pos_of_mem_Ioo h
    --> this : 0 < sin θ
    have : 0 ≤ 1 - √(a ^ 2 + r ^ 2 - 2 * a * r * cos θ) / (a + r) := by
      rw [sub_nonneg, div_le_one (by positivity), sqrt_le_left (by positivity)]; /-> ⊢ a ^ 2 + r ^ 2 - 2 * a * r * cos θ ≤ (a + r) ^ 2 -/ nlinarith [neg_one_le_cos θ, mul_pos hx hr]
    positivity

lemma lint_ratio {s : ℝ} (hs : 0 < s) (i : ℕ) : ∫⁻ r in Ioo 0 s, .ofReal (pr r (s - r) ^ i) = .ofReal (s / (i + 1)) := by
  have c : Continuous fun r => pr r (s - r) ^ i := by simp only [pr, add_sub_cancel]; /-> ⊢ Continuous fun r => (1 - |(r - (s - r)) / s|) ^ i -/ fun_prop
  rw [← ofReal_integral_eq_lintegral_ofReal (c.integrableOn_Icc.mono_set Ioo_subset_Icc_self)
    ((ae_restrict_mem measurableSet_Ioo).mono fun r h => pow_nonneg (pr_eq h.1 (sub_pos.2 h.2)).2.le i),
    ← integral_Ioc_eq_integral_Ioo, ← intervalIntegral.integral_of_le hs.le,
    ← intervalIntegral.integral_add_adjacent_intervals (c.intervalIntegrable 0 (s / 2)) (c.intervalIntegrable _ _)]
  --> ⊢ ENNReal.ofReal ((∫ (x : ℝ) in 0..s / 2, pr x (s - x) ^ i) + ∫ (x : ℝ) in s / 2..s, pr x (s - x) ^ i) = ENNReal.ofReal (s / (↑i + 1))
  have a : ∫ r in s / 2..s, pr r (s - r) ^ i = ∫ r in 0..s / 2, pr r (s - r) ^ i := by
    have := intervalIntegral.integral_comp_sub_left (a := 0) (b := s / 2) (fun r => pr r (s - r) ^ i) s
    --> this : ∫ (x : ℝ) in 0..s / 2, pr (s - x) (s - (s - x)) ^ i = ∫ (x : ℝ) in s - s / 2..s - 0, pr x (s - x) ^ i
    rw [sub_half, sub_zero] at this
    --> this : ∫ (x : ℝ) in 0..s / 2, pr (s - x) (s - (s - x)) ^ i = ∫ (x : ℝ) in s / 2..s, pr x (s - x) ^ i
    rw [← this]; /-> ⊢ ∫ (x : ℝ) in 0..s / 2, pr (s - x) (s - (s - x)) ^ i = ∫ (r : ℝ) in 0..s / 2, pr r (s - r) ^ i -/ simp [pr, abs_div, abs_sub_comm]
  rw [a, intervalIntegral.integral_congr (g := fun r => (2 / s) ^ i * r ^ i) fun r h => ?_]
  --> ⊢ ENNReal.ofReal ((∫ (x : ℝ) in 0..s / 2, (2 / s) ^ i * x ^ i) + ∫ (x : ℝ) in 0..s / 2, (2 / s) ^ i * x ^ i) = ENNReal.ofReal (s / (↑i + 1))
  · congr 1; simp [div_pow, pow_succ]; field_simp; /-> ⊢ 1 + 1 = 2 -/ ring
  --> r : ℝ;  h : r ∈ uIcc 0 (s / 2)  ⊢ pr r (s - r) ^ i = (fun r => (2 / s) ^ i * r ^ i) r
  rw [uIcc_of_le (by positivity)] at h
  --> h : r ∈ Icc 0 (s / 2)
  simp only [pr, add_sub_cancel, ← mul_pow]
  --> ⊢ (1 - |(r - (s - r)) / s|) ^ i = (2 / s * r) ^ i
  rw [abs_div, abs_of_pos hs, abs_of_nonpos (by linarith [h.2])]; congr 1; field_simp; /-> ⊢ s - -(r - (s - r)) = r * 2 -/ ring

lemma lint_sum {F : ℝ → ℝ → ENNReal} (hF : Measurable fun p : ℝ × ℝ => F p.1 p.2) :
    ∫⁻ a in Ioi 0, ∫⁻ r in Ioi 0, F a r = ∫⁻ s in Ioi 0, ∫⁻ a in Ioo 0 s, F a (s - a) := …  -- left out, as it's proved elsewhere

theorem master (n i b : ℕ) {a : ℝ} (ha : 0 < a) : HasInt (fun x => sv x ^ n * exp (-(a * sv x)) * pv x ^ i * (yv x ^ b / jac x))
    (2 * π ^ 2 / ((i + 1) * (b + 1)) * (n.factorial / a ^ (n + 1))) := by
  have m : Measurable fun x => sv x ^ n * exp (-(a * sv x)) * pv x ^ i * (yv x ^ b / jac x) := by unfold yv jac zv pv tv sv; /-> ⊢ Measurable fun x => (‖x.1‖ + ‖x.2‖) ^ n * rexp (-(a * (‖x.1‖ + ‖x.2‖))) * (1 - |(‖x.1‖ - ‖x.2‖) / (‖x.1‖ + ‖x.2‖)|) ^ i * (((1 - ‖x.1 - x.2‖ / (‖x.1‖ + ‖x.2‖)) / (1 - |(‖x.1‖ - ‖x.2‖) / (‖x.1‖ + ‖x.2‖)|)) ^ b / (4 * (‖x.1‖ + ‖x.2‖) ^ 2 * ‖x.1 - x.2‖ * ‖x.1‖ * ‖x.2‖ * (1 - |(‖x.1‖ - ‖x.2‖) / (‖x.1‖ + ‖x.2‖)|))) -/ fun_prop
  have pos (x) (h : Reg x) : 0 ≤ sv x ^ n * exp (-(a * sv x)) * pv x ^ i ∧ 0 ≤ yv x ^ b / jac x := by
    have s : 0 < sv x := add_pos h.1 h.2.1
    have : 0 < pv x := (pr_eq h.1 h.2.1).2
    have : 0 ≤ zv x := sub_nonneg.2 ((div_le_one s).2 (norm_sub_le _ _))
    unfold yv jac; /-> ⊢ … ∧ 0 ≤ (zv x / pv x) ^ b / (4 * sv x ^ 2 * ‖x.1 - x.2‖ * ‖x.1‖ * ‖x.2‖ * pv x) -/ constructor <;> positivity
  refine of_lint m (ae_reg.mono fun x h => mul_nonneg (pos x h).1 (pos x h).2) (by positivity) ?_
  --> ⊢ ∫⁻ (x : X), ENNReal.ofReal (… * (yv x ^ b / jac x)) = ENNReal.ofReal …
  rw [lintegral_congr_ae (ae_reg.mono fun x h => ENNReal.ofReal_mul (pos x h).1), Measure.volume_eq_prod,
    lintegral_prod _ (Measurable.aemeasurable (by unfold yv jac zv pv tv sv; /-> ⊢ Measurable fun a_1 => ENNReal.ofReal ((‖a_1.1‖ + ‖a_1.2‖) ^ n * rexp (-(a * (‖a_1.1‖ + ‖a_1.2‖))) * (1 - |(‖a_1.1‖ - ‖a_1.2‖) / (‖a_1.1‖ + ‖a_1.2‖)|) ^ i) * ENNReal.ofReal (((1 - ‖a_1.1 - a_1.2‖ / (‖a_1.1‖ + ‖a_1.2‖)) / (1 - |(‖a_1.1‖ - ‖a_1.2‖) / (‖a_1.1‖ + ‖a_1.2‖)|)) ^ b / (4 * (‖a_1.1‖ + ‖a_1.2‖) ^ 2 * ‖a_1.1 - a_1.2‖ * ‖a_1.1‖ * ‖a_1.2‖ * (1 - |(‖a_1.1‖ - ‖a_1.2‖) / (‖a_1.1‖ + ‖a_1.2‖)|))) -/ fun_prop))]
  --> ⊢ ∫⁻ (x : Space) (y : Space), ENNReal.ofReal (sv (x, y) ^ n * rexp (-(a * sv (x, y))) * pv (x, y) ^ i) * ENNReal.ofReal (yv (x, y) ^ b / jac (x, y)) = …
  let F (u r : ℝ) : ENNReal := .ofReal ((u + r) ^ n * exp (-(a * (u + r))) * pr u r ^ i) * .ofReal (π / (2 * (b + 1) * u ^ 2 * (u + r)))
  have mF : Measurable fun p : ℝ × ℝ => F p.1 p.2 := by simp only [F, pr]; /-> ⊢ Measurable fun p => ENNReal.ofReal ((p.1 + p.2) ^ n * rexp (-(a * (p.1 + p.2))) * (1 - |(p.1 - p.2) / (p.1 + p.2)|) ^ i) * ENNReal.ofReal (π / (2 * (↑b + 1) * p.1 ^ 2 * (p.1 + p.2))) -/ fun_prop
  refine (lintegral_congr_ae (g := fun x : Space => ∫⁻ r in Ioi 0, F ‖x‖ r) (ae_pos3.mono fun x h => lint_angle x h b
    (K := fun r => .ofReal ((‖x‖ + r) ^ n * exp (-(a * (‖x‖ + r))) * pr ‖x‖ r ^ i)) (by unfold pr; fun_prop))).trans ?_
  --> ⊢ ∫⁻ (a : Space), ∫⁻ (r : ℝ) in Ioi 0, F ‖a‖ r = …
  rw [lint_radial (g := fun u => ∫⁻ r in Ioi 0, F u r) mF.lintegral_prod_right, ENNReal.ofReal_mul (p := _ / _) (by positivity), ← lint_gamma n ha]
  --> ⊢ ENNReal.ofReal (4 * π) * ∫⁻ (r : ℝ) in Ioi 0, ENNReal.ofReal (r ^ 2) * ∫⁻ (r_1 : ℝ) in Ioi 0, F r r_1 = ENNReal.ofReal (2 * π ^ 2 / ((↑i + 1) * (↑b + 1))) * ∫⁻ (r : ℝ) in Ioi 0, ENNReal.ofReal (r ^ n * rexp (-(a * r)))
  simp only [← lintegral_const_mul' _ _ ENNReal.ofReal_ne_top]
  --> ⊢ ∫⁻ (a : ℝ) (a_1 : ℝ) in Ioi 0, ENNReal.ofReal (4 * π) * (ENNReal.ofReal (a ^ 2) * F a a_1) = ∫⁻ (a_1 : ℝ) in Ioi 0, … * ENNReal.ofReal (a_1 ^ n * rexp (-(a * a_1)))
  rw [lint_sum (by fun_prop)]
  --> ⊢ ∫⁻ (s : ℝ) in Ioi 0, ∫⁻ (a : ℝ) in Ioo 0 s, ENNReal.ofReal (4 * π) * (ENNReal.ofReal (a ^ 2) * F a (s - a)) = …
  refine setLIntegral_congr_fun measurableSet_Ioi fun s (hs : 0 < s) => ?_
  --> s : ℝ;  hs : 0 < s  ⊢ … = … * ENNReal.ofReal (s ^ n * rexp (-(a * s)))
  rw [setLIntegral_congr_fun (g := fun r => .ofReal (2 * π ^ 2 / ((b + 1) * s) * (s ^ n * exp (-(a * s)))) * .ofReal (pr r (s - r) ^ i))
    measurableSet_Ioo fun r h => ?_, lintegral_const_mul' _ _ ENNReal.ofReal_ne_top, lint_ratio hs]
  --> ⊢ ENNReal.ofReal (2 * π ^ 2 / ((↑b + 1) * s) * (s ^ n * rexp (-(a * s)))) * ENNReal.ofReal (s / (↑i + 1)) = …
  · rw [← ENNReal.ofReal_mul (by positivity), ← ENNReal.ofReal_mul (by positivity)]; congr 1; /-> ⊢ 2 * π ^ 2 / ((↑b + 1) * s) * (s ^ n * rexp (-(a * s))) * (s / (↑i + 1)) = 2 * π ^ 2 / ((↑i + 1) * (↑b + 1)) * (s ^ n * rexp (-(a * s))) -/ field_simp
  --> r : ℝ;  h : r ∈ Ioo 0 s
  --> ⊢ ENNReal.ofReal (4 * π) * (ENNReal.ofReal (r ^ 2) * F r (s - r)) = (fun r => ENNReal.ofReal (2 * π ^ 2 / ((↑b + 1) * s) * (s ^ n * rexp (-(a * s)))) * ENNReal.ofReal (pr r (s - r) ^ i)) r
  have := (pr_eq h.1 (sub_pos.2 h.2)).2
  --> this : 0 < pr r (s - r)
  have := h.1
  --> this : 0 < r
  simp only [F, add_sub_cancel]
  --> ⊢ ENNReal.ofReal (4 * π) * (ENNReal.ofReal (r ^ 2) * (ENNReal.ofReal (s ^ n * rexp (-(a * s)) * pr r (s - r) ^ i) * ENNReal.ofReal (π / (2 * (↑b + 1) * r ^ 2 * s)))) = …
  iterate 4 rw [← ENNReal.ofReal_mul (by positivity)]
  --> ⊢ ENNReal.ofReal (4 * π * (r ^ 2 * (s ^ n * rexp (-(a * s)) * pr r (s - r) ^ i * (π / (2 * (↑b + 1) * r ^ 2 * s))))) = ENNReal.ofReal (2 * π ^ 2 / ((↑b + 1) * s) * (s ^ n * rexp (-(a * s))) * pr r (s - r) ^ i)
  congr 1; field_simp; /-> ⊢ 4 = 2 ^ 2 -/ ring

/-! ## What numerics.py computes -/

namespace Link
open Numerics
set_option maxRecDepth 10000
attribute [local irreducible] K LB NB coupling raw huge
local notation "rg" => Finset.range

lemma bl_zero (i) : blaschke 0 i = 1 := by rw [blaschke]; /-> ⊢ (if 0 = 0 then 1 else blaschke (0 - 1) i * (↑i - ↑(0 - 1)) / ↑(i + 0)) = 1 -/ simp
lemma bl_succ (n i) : blaschke (n + 1) i = blaschke n i * (i - n) / (i + n + 1) := by rw [blaschke]; /-> ⊢ (if n + 1 = 0 then 1 else blaschke (n + 1 - 1) i * (↑i - ↑(n + 1 - 1)) / ↑(i + (n + 1))) = … -/ simp [add_assoc]

lemma bl_lt {n i} (h : i < n) : blaschke n i = 0 := by
  induction n, h using Nat.le_induction with
  --> ⊢ blaschke i.succ i = 0
  | base => simp [bl_succ]
  --> hmn✝ : i.succ ≤ n;  ih : blaschke n i = 0  ⊢ blaschke (n + 1) i = 0
  | succ n _ ih => simp [bl_succ, ih]

lemma bl_pos {n i} (h : n ≤ i) : 0 < blaschke n i := by
  induction n with
  --> h : 0 ≤ i  ⊢ 0 < blaschke 0 i
  | zero => simp [bl_zero]
  | succ n ih =>
    --> ih : n ≤ i → 0 < blaschke n i;  h : n + 1 ≤ i  ⊢ 0 < blaschke (n + 1) i
    have := ih (by omega)
    --> this : 0 < blaschke n i
    have : (0 : ℝ) < i - n := sub_pos.2 (by exact_mod_cast h)
    rw [bl_succ]; /-> ⊢ 0 < blaschke n i * (↑i - ↑n) / (↑i + ↑n + 1) -/ positivity

def hilbert (n i : ℕ) : ℝ := √(2 * n + 1) * blaschke n i / (i + n + 1)

lemma central_pos (i) : 0 < central i := by
  induction i with
  --> ⊢ 0 < central 0
  | zero => rw [central]; /-> ⊢ 0 < if 0 = 0 then 1 else central (0 - 1) * ↑(4 * 0 + 2) / ↑(0 + 1) -/ simp
  --> ih : 0 < central i  ⊢ 0 < central (i + 1)
  | succ i ih => rw [central, if_neg (by omega), Nat.add_sub_cancel]; /-> ⊢ 0 < central i * ↑(4 * (i + 1) + 2) / ↑(i + 1 + 1) -/ positivity

lemma hil_eq (n i) : hilbert n i = root n * (binom n i * weight i) := by
  have := central_pos i
  --> this : 0 < central i
  rw [hilbert, root, mul_div_assoc]; push_cast; congr 1
  --> ⊢ blaschke n i / (↑i + ↑n + 1) = binom n i * weight i
  induction n with
  --> ⊢ blaschke 0 i / (↑i + ↑0 + 1) = binom 0 i * weight i
  | zero => rw [binom, if_pos rfl, bl_zero, weight]; push_cast; field_simp; /-> ⊢ ↑i + 1 = ↑i + 0 + 1 -/ ring
  | succ n ih =>
    --> ih : blaschke n i / (↑i + ↑n + 1) = binom n i * weight i
    --> ⊢ blaschke (n + 1) i / (↑i + ↑(n + 1) + 1) = binom (n + 1) i * weight i
    rw [div_eq_iff (by positivity)] at ih
    --> ih : blaschke n i = binom n i * weight i * (↑i + ↑n + 1)
    rw [binom, if_neg (by omega), Nat.add_sub_cancel, bl_succ, ih]; push_cast; /-> ⊢ binom n i * weight i * (↑i + ↑n + 1) * (↑i - ↑n) / (↑i + ↑n + 1) / (↑i + (↑n + 1) + 1) = binom n i * (↑i - ↑n) / (↑i + (↑n + 1) + 1) * weight i -/ field_simp

lemma hil_lt {n i} (h : i < n) : hilbert n i = 0 := by simp [hilbert, bl_lt h]

lemma cauchy (l : ℕ) {M i : ℕ} (h : i < M) (j : ℕ) :
    ∑ a ∈ rg M, hilbert (l + a) i * hilbert (l + a) j = blaschke l i * blaschke l j / (i + j + 1) := by
  have := Finset.sum_range_sub' (fun a => blaschke (l + a) i * blaschke (l + a) j / (i + j + 1)) M
  --> this : ∑ i_1 ∈ rg M, (blaschke (l + i_1) i * blaschke (l + i_1) j / (↑i + ↑j + 1) - blaschke (l + (i_1 + 1)) i * blaschke (l + (i_1 + 1)) j / (↑i + ↑j + 1)) = blaschke (l + 0) i * blaschke (l + 0) j / (↑i + ↑j + 1) - blaschke (l + M) i * blaschke (l + M) j / (↑i + ↑j + 1)
  rw [bl_lt (n := l + M) (i := i) (by omega), zero_mul, zero_div, sub_zero, add_zero] at this
  --> this : … = blaschke l i * blaschke l j / (↑i + ↑j + 1)
  rw [← this]
  --> ⊢ … = ∑ i_1 ∈ rg M, (blaschke (l + i_1) i * blaschke (l + i_1) j / (↑i + ↑j + 1) - blaschke (l + (i_1 + 1)) i * blaschke (l + (i_1 + 1)) j / (↑i + ↑j + 1))
  refine Finset.sum_congr rfl fun a _ => ?_
  --> a : ℕ;  x✝ : a ∈ rg M
  --> ⊢ … = blaschke (l + a) i * blaschke (l + a) j / (↑i + ↑j + 1) - blaschke (l + (a + 1)) i * blaschke (l + (a + 1)) j / (↑i + ↑j + 1)
  rw [← add_assoc]; generalize l + a = n
  --> n : ℕ
  --> ⊢ hilbert n i * hilbert n j = blaschke n i * blaschke n j / (↑i + ↑j + 1) - blaschke (n + 1) i * blaschke (n + 1) j / (↑i + ↑j + 1)
  simp only [hilbert, bl_succ]; field_simp
  --> ⊢ √(2 * ↑n + 1) ^ 2 * blaschke n i * blaschke n j * (↑i + ↑j + 1) = blaschke n i * blaschke n j * ((↑i + ↑n + 1) * (↑j + ↑n + 1) - (↑i - ↑n) * (↑j - ↑n))
  rw [sq_sqrt (by positivity)]; /-> ⊢ (2 * ↑n + 1) * blaschke n i * blaschke n j * (↑i + ↑j + 1) = … -/ ring

def Sy (x : ℕ → ℕ → ℝ) (l i : ℕ) : ℝ := ∑ b ∈ rg LB, hilbert l b * x b i
def Tp (x : ℕ → ℕ → ℝ) (l n : ℕ) : ℝ := ∑ i ∈ rg NB, hilbert n i * (Sy x l i / blaschke l i)

lemma Sy_cancel {x} (h : ∀ b i, i < b → x b i = 0) (l i) : Sy x l i / blaschke l i * blaschke l i = Sy x l i := by
  rcases le_or_gt l i with k | k
  --> k : l ≤ i
  · exact div_mul_cancel₀ _ (bl_pos k).ne'
  --> k : i < l
  rw [bl_lt k, mul_zero, Sy, Finset.sum_eq_zero fun b _ => ?_]
  --> b : ℕ;  x✝ : b ∈ rg LB  ⊢ hilbert l b * x b i = 0
  rcases le_or_gt l b with e | e
  --> e : l ≤ b
  · simp [h b i (by omega)]
  --> e : b < l
  · simp [hil_lt e]

lemma sum_pair (s t : Finset ℕ) (H : ℕ → ℕ → ℝ) (u v : ℕ → ℝ) :
    ∑ a ∈ s, (∑ i ∈ t, H a i * u i) * (∑ j ∈ t, H a j * v j) = ∑ i ∈ t, ∑ j ∈ t, u i * v j * ∑ a ∈ s, H a i * H a j := by
  simp only [Finset.sum_mul_sum]; simp only [Finset.mul_sum]
  --> ⊢ ∑ x ∈ s, ∑ i ∈ t, ∑ j ∈ t, H x i * u i * (H x j * v j) = ∑ x ∈ t, ∑ x_1 ∈ t, ∑ i ∈ s, u x * v x_1 * (H i x * H i x_1)
  rw [Finset.sum_comm]; refine Finset.sum_congr rfl fun i _ => ?_
  --> i : ℕ;  x✝ : i ∈ t
  --> ⊢ ∑ x ∈ s, ∑ j ∈ t, H x i * u i * (H x j * v j) = ∑ x ∈ t, ∑ i_1 ∈ s, u i * v x * (H i_1 i * H i_1 x)
  rw [Finset.sum_comm]; /-> ⊢ ∑ y ∈ t, ∑ x ∈ s, H x i * u i * (H x y * v y) = ∑ x ∈ t, ∑ i_1 ∈ s, u i * v x * (H i_1 i * H i_1 x) -/ exact Finset.sum_congr rfl fun j _ => Finset.sum_congr rfl fun a _ => by ring

lemma parseval {x y} (hx : ∀ b i, i < b → x b i = 0) (hy : ∀ b i, i < b → y b i = 0) :
    ∑ l ∈ rg LB, ∑ a ∈ rg NB, Tp x l (l + a) * Tp y l (l + a) =
      ∑ i ∈ rg NB, ∑ j ∈ rg NB, ∑ b ∈ rg LB, ∑ c ∈ rg LB, x b i * y c j / (b + c + 1) / (i + j + 1) := by
  have e (l) : ∑ a ∈ rg NB, Tp x l (l + a) * Tp y l (l + a) = ∑ i ∈ rg NB, ∑ j ∈ rg NB, Sy x l i * Sy y l j / (i + j + 1) := by
    simp only [Tp]; rw [sum_pair]
    --> ⊢ ∑ i ∈ rg NB, ∑ j ∈ rg NB, Sy x l i / blaschke l i * (Sy y l j / blaschke l j) * ∑ a ∈ rg NB, hilbert (l + a) i * hilbert (l + a) j = …
    refine Finset.sum_congr rfl fun i hi => Finset.sum_congr rfl fun j _ => ?_
    --> i : ℕ;  hi : i ∈ rg NB;  j : ℕ;  x✝ : j ∈ rg NB  ⊢ … = Sy x l i * Sy y l j / (↑i + ↑j + 1)
    rw [cauchy l (Finset.mem_range.1 hi)]
    --> ⊢ … * (blaschke l i * blaschke l j / (↑i + ↑j + 1)) = Sy x l i * Sy y l j / (↑i + ↑j + 1)
    conv_rhs => rw [← Sy_cancel hx, ← Sy_cancel hy]
    --> ⊢ … = Sy x l i / blaschke l i * blaschke l i * (Sy y l j / blaschke l j * blaschke l j) / (↑i + ↑j + 1)
    ring
  simp only [e]
  --> ⊢ ∑ x_1 ∈ rg LB, ∑ i ∈ rg NB, ∑ j ∈ rg NB, Sy x x_1 i * Sy y x_1 j / (↑i + ↑j + 1) = …
  rw [Finset.sum_comm]; refine Finset.sum_congr rfl fun i _ => ?_
  --> i : ℕ;  x✝ : i ∈ rg NB  ⊢ ∑ x_1 ∈ rg LB, … = …
  rw [Finset.sum_comm]; refine Finset.sum_congr rfl fun j _ => ?_
  --> j : ℕ;  x✝ : j ∈ rg NB  ⊢ ∑ x_1 ∈ rg LB, … = …
  simp only [← Finset.sum_div, Sy]; rw [sum_pair]; congr 1
  --> ⊢ ∑ i_1 ∈ rg LB, ∑ j_1 ∈ rg LB, x i_1 i * y j_1 j * ∑ a ∈ rg LB, hilbert a i_1 * hilbert a j_1 = ∑ i_1 ∈ rg LB, ∑ i_2 ∈ rg LB, x i_1 i * y i_2 j / (↑i_1 + ↑i_2 + 1)
  refine Finset.sum_congr rfl fun b hb => Finset.sum_congr rfl fun c _ => ?_
  --> b : ℕ;  hb : b ∈ rg LB;  c : ℕ;  x✝ : c ∈ rg LB
  --> ⊢ x b i * y c j * ∑ a ∈ rg LB, hilbert a b * hilbert a c = x b i * y c j / (↑b + ↑c + 1)
  have := cauchy 0 (Finset.mem_range.1 hb) c
  --> this : ∑ a ∈ rg LB, hilbert (0 + a) b * hilbert (0 + a) c = blaschke 0 b * blaschke 0 c / (↑b + ↑c + 1)
  simp only [zero_add, bl_zero] at this
  --> this : ∑ x ∈ rg LB, hilbert x b * hilbert x c = 1 * 1 / (↑b + ↑c + 1)
  rw [this]; /-> ⊢ x b i * y c j * (1 * 1 / (↑b + ↑c + 1)) = x b i * y c j / (↑b + ↑c + 1) -/ ring

def pval (u : ℕ → ℕ → ℝ) (x : X) : ℝ := ∑ i ∈ rg NB, ∑ b ∈ rg LB, u b i * (pv x ^ i * yv x ^ b)

lemma pval_int {u v} (hu : ∀ b i, i < b → u b i = 0) (hv : ∀ b i, i < b → v b i = 0) (n : ℕ) {a : ℝ} (ha : 0 < a) :
    HasInt (fun x => sv x ^ n * exp (-(a * sv x)) / jac x * (pval u x * pval v x))
      (2 * π ^ 2 * (n.factorial / a ^ (n + 1)) * ∑ l ∈ rg LB, ∑ a ∈ rg NB, Tp u l (l + a) * Tp v l (l + a)) := by
  rw [parseval hu hv]; simp only [pval, Finset.sum_mul_sum]; simp only [Finset.mul_sum]
  --> ⊢ HasInt (fun x => ∑ x_1 ∈ rg NB, ∑ x_2 ∈ rg NB, ∑ x_3 ∈ rg LB, ∑ i ∈ rg LB, … * (u x_3 x_1 * (pv x ^ x_1 * yv x ^ x_3) * (v i x_2 * (pv x ^ x_2 * yv x ^ i)))) (∑ x ∈ rg NB, ∑ x_1 ∈ rg NB, ∑ x_2 ∈ rg LB, ∑ i ∈ rg LB, … * (u x_2 x * v i x_1 / (↑x_2 + ↑i + 1) / (↑x + ↑x_1 + 1)))
  refine .sum _ fun i _ => .sum _ fun j _ => .sum _ fun b _ => .sum _ fun c _ => ?_
  --> i : ℕ;  x✝³ : i ∈ rg NB;  j : ℕ;  x✝² : j ∈ rg NB;  b : ℕ;  x✝¹ : b ∈ rg LB;  c : ℕ;  x✝ : c ∈ rg LB
  --> ⊢ HasInt (fun x => … * (u b i * (pv x ^ i * yv x ^ b) * (v c j * (pv x ^ j * yv x ^ c)))) (… * (u b i * v c j / (↑b + ↑c + 1) / (↑i + ↑j + 1)))
  exact ((master n (i + j) (b + c) ha).mul (u b i * v c j)).congr (fun x => by ring) (by push_cast; /-> ⊢ u b i * v c j * (2 * π ^ 2 / ((↑i + ↑j + 1) * (↑b + ↑c + 1)) * (↑n.factorial / a ^ (n + 1))) = … * … -/ field_simp)

/-- The facts about the shapes of the tables. -/
structure Shape : Prop where
  pos : ∀ k < K, 0 < rate k
  mono : ∀ k < K, ∀ b < LB, top k (b + 1) ≤ top k b ∧ top (k + 1) b ≤ top k b ∧ top k b ≤ NB
  index : ∀ k < K, ∀ b < LB, ∀ a < top k b - b, kOf (offset k b + (b + a)) = k ∧ bOf (offset k b + (b + a)) = b

lemma top_out {k b} (h : LB ≤ b) : top k b = 0 := if_neg (by omega)
lemma lt_LB {k b i} (h : i < top k b) : b < LB := by
  by_contra k; rw [top_out (by omega)] at h; /-> h : i < 0;  k : ¬b < LB  ⊢ False -/ omega

def mono (a m : ℕ) (t : ℝ) : ℝ := a.descFactorial m * t ^ (a - m)

lemma mono_tower (a) : Tower (mono a) := fun m t =>
  ((hasDerivAt_pow _ t).const_mul _).congr_deriv (by rw [mono, Nat.descFactorial_succ, Nat.sub_sub, Nat.cast_mul]; /-> ⊢ ↑(a.descFactorial m) * (↑(a - m) * t ^ (a - (m + 1))) = ↑(a - m) * ↑(a.descFactorial m) * t ^ (a - (m + 1)) -/ ring)

lemma mono_add (a m t) : mono (a + m) m t = rising a m * t ^ a := by
  rw [mono, Nat.add_descFactorial_eq_ascFactorial, Nat.ascFactorial_eq_prod_range, Nat.add_sub_cancel, rising]

def derivs (k : ℕ) (p z : ℝ) (m n : ℕ) : ℝ := ∑ b ∈ rg LB, (∑ a ∈ rg NB, coef k b a * mono a m p) * mono b n z

/-- The polynomial with coefficients `x` fits in table `k`, and has the value `v`. -/
def Rep (k : ℕ) (p z : ℝ) (x : ℕ → ℕ → ℝ) (v : ℝ) : Prop :=
  (∀ b a, top k b ≤ b + a → x b a = 0) ∧ HasSum (fun q : ℕ × ℕ => x q.1 q.2 * (p ^ q.2 * z ^ q.1)) v

lemma Rep.add {k p z x y u v} (h : Rep k p z x u) (g : Rep k p z y v) : Rep k p z (fun b a => x b a + y b a) (u + v) :=
  ⟨fun b a e => by simp [h.1 b a e, g.1 b a e], by simpa only [add_mul] using h.2.add g.2⟩
lemma Rep.mul {k p z x u} (c : ℝ) (h : Rep k p z x u) : Rep k p z (fun b a => c * x b a) (c * u) :=
  ⟨fun b a e => by simp [h.1 b a e], by simpa only [mul_assoc] using h.2.mul_left c⟩

lemma shift {f : ℕ × ℕ → ℝ} (v u : ℕ) {s : ℝ} (h : ∀ b a, b < v ∨ a < u → f (b, a) = 0) :
    HasSum (fun q : ℕ × ℕ => f (q.1 + v, q.2 + u)) s ↔ HasSum f s :=
  (add_left_injective (v, u)).hasSum_iff fun q hq => h q.1 q.2 (by
    --> ⊢ q.1 < v ∨ q.2 < u
    by_contra k; /-> k : ¬(q.1 < v ∨ q.2 < u)  ⊢ False -/ exact hq ⟨(q.1 - v, q.2 - u), by ext <;> simp <;> omega⟩)

def arr (j k b i : ℕ) : ℝ := if b ≤ i then Q j k b (i - b) else 0
def qv (j k : ℕ) (x : X) : ℝ := exp (-(rate k * sv x)) * Qop coupling (rate k) (1 - pv x) (1 - zv x) (derivs k (pv x) (zv x)) j
def wave (k : ℕ) (x : X) : ℝ := exp (-(rate k * sv x)) * derivs k (pv x) (zv x) 0 0
def err (k : ℕ) (x : X) : ℝ := resid coupling (rate k) x (derivs k (pv x) (zv x))

lemma resid_sum (c a : ℝ) (x : X) (d : ℕ → ℕ → ℕ → ℝ) (N : ℕ) :
    ∑ b ∈ rg N, resid c a x (d b) = resid c a x fun m n => ∑ b ∈ rg N, d b m n := by
  induction N with
  --> ⊢ ∑ b ∈ rg 0, resid c a x (d b) = resid c a x fun m n => ∑ b ∈ rg 0, d b m n
  | zero => simp [resid, Qop, Bop]
  --> ih : ∑ b ∈ rg N, resid c a x (d b) = resid c a x fun m n => ∑ b ∈ rg N, d b m n
  --> ⊢ ∑ b ∈ rg (N + 1), resid c a x (d b) = resid c a x fun m n => ∑ b ∈ rg (N + 1), d b m n
  | succ N ih => simp only [Finset.sum_range_succ, ih]; simp only [resid, Qop, Bop]; ring

lemma sum_symm (N : ℕ) (F : ℕ → ℕ → ℝ) (h : ∀ k m, F k m = F m k) :
    ∑ k ∈ rg N, ∑ m ∈ rg N, F k m = ∑ k ∈ rg N, ∑ m ∈ rg (k + 1), ((if m = k then 1 else 2 : ℕ) : ℝ) * F k m := by
  induction N with
  | zero => rfl
  | succ N ih =>
    conv_rhs => rw [Finset.sum_range_succ, ← ih, Finset.sum_range_succ]
    rw [Finset.sum_congr (f := fun m => ((if m = N then 1 else 2 : ℕ) : ℝ) * F N m) (g := fun m => F m N + F N m) rfl
      fun m hm => by rw [if_neg (Finset.mem_range.1 hm).ne, h]; push_cast; ring]
    simp [Finset.sum_range_succ, Finset.sum_add_distrib]; ring

lemma square_int {w : X → ℝ} {f : ℕ → X → ℝ} {v : ℕ → ℕ → ℝ}
    (h : ∀ k < K, ∀ m ≤ k, HasInt (fun x => w x * (f k x * f m x)) (2 * π ^ 2 * v k m)) :
    HasInt (fun x => w x * (∑ k ∈ rg K, f k x) ^ 2) (2 * π ^ 2 * ∑ k ∈ rg K, ∑ m ∈ rg (k + 1), ((if m = k then 1 else 2 : ℕ) : ℝ) * v k m) := by
  have e (x) := sum_symm K (fun k m => f k x * f m x) fun _ _ => mul_comm _ _
  --> e : ∀ (x : X), ∑ k ∈ rg K, ∑ m ∈ rg K, f k x * f m x = ∑ k ∈ rg K, ∑ m ∈ rg (k + 1), ↑(if m = k then 1 else 2) * (f k x * f m x)
  simp only [pow_two (Finset.sum _ _), Finset.sum_mul_sum, e]; simp only [Finset.mul_sum]
  --> ⊢ HasInt (fun x => ∑ x_1 ∈ rg K, ∑ i ∈ rg (x_1 + 1), w x * (↑(if i = x_1 then 1 else 2) * (f x_1 x * f i x))) (∑ x ∈ rg K, ∑ i ∈ rg (x + 1), 2 * π ^ 2 * (↑(if i = x then 1 else 2) * v x i))
  exact .sum _ fun k hk => .sum _ fun m hm => ((h k (Finset.mem_range.1 hk) m (Finset.mem_range_succ_iff.1 hm)).mul _).congr
    (fun x => mul_left_comm _ _ _) (mul_left_comm _ _ _)

lemma geometry {x : X} (h : Reg x) : 0 < sv x ∧ 0 < pv x ∧ 0 ≤ 1 - pv x ∧ 4 * ‖x.1‖ * ‖x.2‖ = sv x ^ 2 * pv x * (1 + (1 - pv x)) := by
  have ⟨h1, h2, _⟩ := h
  --> h1 : 0 < ‖x.1‖;  h2 : 0 < ‖x.2‖;  right✝ : 0 < ‖x.1 - x.2‖
  refine ⟨add_pos h1 h2, (pr_eq h1 h2).2, by simp [pv], ?_⟩
  --> ⊢ 4 * ‖x.1‖ * ‖x.2‖ = sv x ^ 2 * pv x * (1 + (1 - pv x))
  rw [mul_assoc (_ ^ 2), show pv x * (1 + (1 - pv x)) = 1 - |tv x| ^ 2 by rw [pv]; ring, sq_abs, tv, sv]; field_simp; /-> ⊢ 4 * ‖x.1‖ * ‖x.2‖ = (‖x.1‖ + ‖x.2‖) ^ 2 - (‖x.1‖ - ‖x.2‖) ^ 2 -/ ring

section
variable (S : Shape) {k : ℕ} (hk : k < K)
include S hk

lemma tops (b) : top k (b + 1) ≤ top k b ∧ top (k + 1) b ≤ top k b ∧ top k b ≤ NB := by
  rcases lt_or_ge b LB with h | h
  --> h : b < LB
  · exact S.mono k hk b h
  --> h : LB ≤ b
  · simp [top_out h, top_out (Nat.le_succ_of_le h)]

lemma top_anti {b c} (h : b ≤ c) : top k c ≤ top k b := antitone_nat_of_succ_le (fun b => (tops S hk b).1) h

lemma top_le {m} (h : m ≤ k) (b) : top k b ≤ top m b := by
  induction k, h using Nat.le_induction with
  --> hk : m < K  ⊢ top m b ≤ top m b
  | base => rfl
  --> ih : k < K → top k b ≤ top m b;  hk : k + 1 < K  ⊢ top (k + 1) b ≤ top m b
  | succ k _ ih => exact (tops S (by omega) b).2.1.trans (ih (by omega))

lemma inside {b i} (h : i < top k b) : b ∈ rg LB ∧ i ∈ rg NB :=
  ⟨Finset.mem_range.2 (lt_LB h), Finset.mem_range.2 (h.trans_le (tops S hk b).2.2)⟩

lemma place {b i} (h : b ≤ i) (h' : i < top k b) : kOf (offset k b + i) = k ∧ bOf (offset k b + i) = b ∧ iOf (offset k b + i) = i := by
  obtain ⟨a, rfl⟩ := Nat.exists_eq_add_of_le h
  --> a : ℕ;  h : b ≤ b + a;  h' : b + a < top k b
  --> ⊢ kOf (offset k b + (b + a)) = k ∧ bOf (offset k b + (b + a)) = b ∧ iOf (offset k b + (b + a)) = b + a
  simp [iOf, S.index k hk b (lt_LB h') a (by omega)]

lemma neumann (b) : ∑ a ∈ rg NB, coef k b a * mono a 1 1 = 0 := by
  simp only [mono, Nat.descFactorial_one, one_pow, mul_one]
  --> ⊢ ∑ x ∈ rg NB, coef k b x * ↑x = 0
  by_cases h : b + 1 + 3 < top k (b + 1)
  --> h : b + 1 + 3 < top k (b + 1)
  · have e (a : ℕ) : coef k b a * a = (if a = 1 then linear k b else 0) +
        if a ≠ 1 ∧ b + a + 3 < top k (b + 1) then a * raw (offset k b + (b + a)) else 0 := by
      by_cases e : a = 1 <;> simp [coef, e, h, mul_comm]
    have := (tops S hk (b + 1)).2.2
    --> this : top k (b + 1) ≤ NB
    simp only [e, Finset.sum_add_distrib]
    --> ⊢ ((∑ x ∈ rg NB, if x = 1 then linear k b else 0) + ∑ x ∈ rg NB, if x ≠ 1 ∧ b + x + 3 < top k (b + 1) then ↑x * raw (offset k b + (b + x)) else 0) = 0
    rw [Finset.sum_ite_eq', if_pos (Finset.mem_range.2 (by omega)), linear, neg_add_cancel]
  --> h : ¬b + 1 + 3 < top k (b + 1)
  · refine Finset.sum_eq_zero fun a _ => ?_
    --> a : ℕ;  x✝ : a ∈ rg NB  ⊢ coef k b a * ↑a = 0
    rcases a with _ | a
    --> x✝ : 0 ∈ rg NB  ⊢ coef k b 0 * ↑0 = 0
    · simp
    --> x✝ : a + 1 ∈ rg NB  ⊢ coef k b (a + 1) * ↑(a + 1) = 0
    · rw [coef, if_neg (by omega), zero_mul]

lemma res_wave : Res coupling (wave k) (err k) := by
  have := Res.sum LB fun b _ => res_product (g := fun m p => ∑ a ∈ rg NB, coef k b a * mono a m p)
    (fun m t => HasDerivAt.fun_sum fun a _ => (mono_tower a m t).const_mul _) (mono_tower b) (neumann S hk b) (S.pos k hk) coupling
  --> this : Res coupling (fun x => ∑ k_1 ∈ rg LB, rexp (-(rate k * sv x)) * ((∑ a ∈ rg NB, coef k k_1 a * mono a 0 (pv x)) * mono k_1 0 (zv x))) fun x => ∑ k_1 ∈ rg LB, resid coupling (rate k) x fun m n => (∑ a ∈ rg NB, coef k k_1 a * mono a m (pv x)) * mono k_1 n (zv x)
  simp only [resid_sum, ← Finset.mul_sum] at this
  --> this : Res coupling (fun x => rexp (-(rate k * sv x)) * ∑ i ∈ rg LB, (∑ a ∈ rg NB, coef k i a * mono a 0 (pv x)) * mono i 0 (zv x)) fun x => resid coupling (rate k) x fun m n => ∑ b ∈ rg LB, (∑ a ∈ rg NB, coef k b a * mono a m (pv x)) * mono b n (zv x)
  exact this

lemma rep_term (p z : ℝ) (u v m n : ℕ) (h : v ≤ n + 1 ∧ u + v ≤ m + n + 3) :
    Rep k p z (term k u v m n) (p ^ u * z ^ v * derivs k p z m n) := by
  constructor
  --> ⊢ ∀ (b a : ℕ), top k b ≤ b + a → term k u v m n b a = 0
  · intro b a e
    --> b a : ℕ;  e : top k b ≤ b + a
    rw [term, ite_eq_right_iff]; intro g
    --> g : u ≤ a ∧ v ≤ b  ⊢ ↑(rising (a - u) m * rising (b - v) n) * coef k (b - v + n) (a - u + m) = 0
    have := top_anti S hk (show b ≤ b - v + n + 1 by omega)
    --> this : top k (b - v + n + 1) ≤ top k b
    rw [coef, if_neg (by omega), mul_zero]
  --> ⊢ HasSum (fun q => term k u v m n q.1 q.2 * (p ^ q.2 * z ^ q.1)) (p ^ u * z ^ v * derivs k p z m n)
  have A : HasSum (fun q : ℕ × ℕ => coef k q.1 q.2 * mono q.2 m p * mono q.1 n z) (derivs k p z m n) := by
    simp only [derivs, Finset.sum_mul, ← Finset.sum_product']
    --> ⊢ HasSum … (∑ x ∈ rg LB ×ˢ rg NB, coef k x.1 x.2 * mono x.2 m p * mono x.1 n z)
    refine hasSum_sum_of_ne_finset_zero fun q hq => ?_
    --> q : ℕ × ℕ;  hq : q ∉ rg LB ×ˢ rg NB  ⊢ coef k q.1 q.2 * mono q.2 m p * mono q.1 n z = 0
    have := (tops S hk q.1).1
    --> this : top k (q.1 + 1) ≤ top k q.1
    rw [coef, if_neg fun e => hq (Finset.mem_product.2 (inside S hk (by omega)))]; /-> ⊢ 0 * mono q.2 m p * mono q.1 n z = 0 -/ simp
  rw [← shift n m fun b a e => by rcases e with e | e <;> simp [mono, Nat.descFactorial_of_lt e]] at A
  --> A : HasSum (fun q => coef k (q.1 + n, q.2 + m).1 (q.1 + n, q.2 + m).2 * mono (q.1 + n, q.2 + m).2 m p * mono (q.1 + n, q.2 + m).1 n z) (derivs k p z m n)
  rw [← shift v u fun b a e => by rw [term, if_neg (by omega), zero_mul]]
  --> ⊢ HasSum (fun q => term k u v m n (q.1 + v, q.2 + u).1 (q.1 + v, q.2 + u).2 * (p ^ (q.1 + v, q.2 + u).2 * z ^ (q.1 + v, q.2 + u).1)) (p ^ u * z ^ v * derivs k p z m n)
  refine (A.mul_left _).congr_fun fun q => ?_
  --> q : ℕ × ℕ
  --> ⊢ … = p ^ u * z ^ v * (coef k (q.1 + n, q.2 + m).1 (q.1 + n, q.2 + m).2 * mono (q.1 + n, q.2 + m).2 m p * mono (q.1 + n, q.2 + m).1 n z)
  simp only [mono_add, term, Nat.le_add_left, and_self, if_true, Nat.add_sub_cancel, Nat.cast_mul]; /-> ⊢ ↑(rising q.2 m) * ↑(rising q.1 n) * coef k (q.1 + n) (q.2 + m) * (p ^ (q.2 + u) * z ^ (q.1 + v)) = p ^ u * z ^ v * (coef k (q.1 + n) (q.2 + m) * (↑(rising q.2 m) * p ^ q.2) * (↑(rising q.1 n) * z ^ q.1)) -/ ring

set_option maxHeartbeats 2000000 in
lemma rep_Q (p z : ℝ) (j : ℕ) : Rep k p z (Q j k) (Qop coupling (rate k) (1 - p) (1 - z) (derivs k p z) j) := by
  have T (c : ℝ) (u v m n : ℕ) (h : decide (v ≤ n + 1 ∧ u + v ≤ m + n + 3) = true) := (rep_term S hk p z u v m n (of_decide_eq_true h)).mul c
  --> T : ∀ (c : ℝ) (u v m n : ℕ), decide (v ≤ n + 1 ∧ u + v ≤ m + n + 3) = true → Rep k p z (fun b a => c * term k u v m n b a) (c * (p ^ u * z ^ v * derivs k p z m n))
  have r_part01 : Rep k p z (part01 k) _ := (T (-4) 0 0 0 1 rfl) |>.add (T (12) 0 1 0 1 rfl) |>.add (T (-6) 0 2 0 1 rfl) |>.add (T (4) 1 0 0 1 rfl) |>.add (T (-8) 1 1 0 1 rfl) |>.add (T (4) 1 2 0 1 rfl) |>.add (T (-2) 2 0 0 1 rfl) |>.add (T (4) 2 1 0 1 rfl) |>.add (T (-2) 2 2 0 1 rfl)
  --> r_part01 : Rep k p z (part01 k) (-4 * (p ^ 0 * z ^ 0 * derivs k p z 0 1) + 12 * (p ^ 0 * z ^ 1 * derivs k p z 0 1) + -6 * (p ^ 0 * z ^ 2 * derivs k p z 0 1) + 4 * (p ^ 1 * z ^ 0 * derivs k p z 0 1) + -8 * (p ^ 1 * z ^ 1 * derivs k p z 0 1) + 4 * (p ^ 1 * z ^ 2 * derivs k p z 0 1) + -2 * (p ^ 2 * z ^ 0 * derivs k p z 0 1) + 4 * (p ^ 2 * z ^ 1 * derivs k p z 0 1) + -2 * (p ^ 2 * z ^ 2 * derivs k p z 0 1))
  have r_part02 : Rep k p z (part02 k) _ := (T (-4) 0 1 0 2 rfl) |>.add (T (6) 0 2 0 2 rfl) |>.add (T (-2) 0 3 0 2 rfl) |>.add (T (4) 1 1 0 2 rfl) |>.add (T (-6) 1 2 0 2 rfl) |>.add (T (2) 1 3 0 2 rfl) |>.add (T (-2) 2 1 0 2 rfl) |>.add (T (3) 2 2 0 2 rfl) |>.add (T (-1) 2 3 0 2 rfl)
  --> r_part02 : Rep k p z (part02 k) (-4 * (p ^ 0 * z ^ 1 * derivs k p z 0 2) + 6 * (p ^ 0 * z ^ 2 * derivs k p z 0 2) + -2 * (p ^ 0 * z ^ 3 * derivs k p z 0 2) + 4 * (p ^ 1 * z ^ 1 * derivs k p z 0 2) + -6 * (p ^ 1 * z ^ 2 * derivs k p z 0 2) + 2 * (p ^ 1 * z ^ 3 * derivs k p z 0 2) + -2 * (p ^ 2 * z ^ 1 * derivs k p z 0 2) + 3 * (p ^ 2 * z ^ 2 * derivs k p z 0 2) + -1 * (p ^ 2 * z ^ 3 * derivs k p z 0 2))
  have r_part10 : Rep k p z (part10 k) _ := (T (-8) 0 0 1 0 rfl) |>.add (T (8) 0 1 1 0 rfl) |>.add (T (12) 1 0 1 0 rfl) |>.add (T (-12) 1 1 1 0 rfl) |>.add (T (-6) 2 0 1 0 rfl) |>.add (T (6) 2 1 1 0 rfl) |>.add (T (2) 3 0 1 0 rfl) |>.add (T (-2) 3 1 1 0 rfl)
  --> r_part10 : Rep k p z (part10 k) (-8 * (p ^ 0 * z ^ 0 * derivs k p z 1 0) + 8 * (p ^ 0 * z ^ 1 * derivs k p z 1 0) + 12 * (p ^ 1 * z ^ 0 * derivs k p z 1 0) + -12 * (p ^ 1 * z ^ 1 * derivs k p z 1 0) + -6 * (p ^ 2 * z ^ 0 * derivs k p z 1 0) + 6 * (p ^ 2 * z ^ 1 * derivs k p z 1 0) + 2 * (p ^ 3 * z ^ 0 * derivs k p z 1 0) + -2 * (p ^ 3 * z ^ 1 * derivs k p z 1 0))
  have r_part11 : Rep k p z (part11 k) _ := (T (-8) 0 1 1 1 rfl) |>.add (T (4) 0 2 1 1 rfl) |>.add (T (16) 1 1 1 1 rfl) |>.add (T (-8) 1 2 1 1 rfl) |>.add (T (-12) 2 1 1 1 rfl) |>.add (T (6) 2 2 1 1 rfl) |>.add (T (4) 3 1 1 1 rfl) |>.add (T (-2) 3 2 1 1 rfl)
  --> r_part11 : Rep k p z (part11 k) (-8 * (p ^ 0 * z ^ 1 * derivs k p z 1 1) + 4 * (p ^ 0 * z ^ 2 * derivs k p z 1 1) + 16 * (p ^ 1 * z ^ 1 * derivs k p z 1 1) + -8 * (p ^ 1 * z ^ 2 * derivs k p z 1 1) + -12 * (p ^ 2 * z ^ 1 * derivs k p z 1 1) + 6 * (p ^ 2 * z ^ 2 * derivs k p z 1 1) + 4 * (p ^ 3 * z ^ 1 * derivs k p z 1 1) + -2 * (p ^ 3 * z ^ 2 * derivs k p z 1 1))
  have r_part20 : Rep k p z (part20 k) _ := (T (-4) 1 0 2 0 rfl) |>.add (T (4) 1 1 2 0 rfl) |>.add (T (6) 2 0 2 0 rfl) |>.add (T (-6) 2 1 2 0 rfl) |>.add (T (-4) 3 0 2 0 rfl) |>.add (T (4) 3 1 2 0 rfl) |>.add (T (1) 4 0 2 0 rfl) |>.add (T (-1) 4 1 2 0 rfl)
  --> r_part20 : Rep k p z (part20 k) (-4 * (p ^ 1 * z ^ 0 * derivs k p z 2 0) + 4 * (p ^ 1 * z ^ 1 * derivs k p z 2 0) + 6 * (p ^ 2 * z ^ 0 * derivs k p z 2 0) + -6 * (p ^ 2 * z ^ 1 * derivs k p z 2 0) + -4 * (p ^ 3 * z ^ 0 * derivs k p z 2 0) + 4 * (p ^ 3 * z ^ 1 * derivs k p z 2 0) + 1 * (p ^ 4 * z ^ 0 * derivs k p z 2 0) + -1 * (p ^ 4 * z ^ 1 * derivs k p z 2 0))
  have r_drift : Rep k p z (drift k) _ := (T (2) 0 1 0 1 rfl) |>.add (T (-1) 0 2 0 1 rfl) |>.add (T (-4) 1 1 0 1 rfl) |>.add (T (2) 1 2 0 1 rfl) |>.add (T (2) 2 1 0 1 rfl) |>.add (T (-1) 2 2 0 1 rfl) |>.add (T (2) 1 0 1 0 rfl) |>.add (T (-2) 1 1 1 0 rfl) |>.add (T (-3) 2 0 1 0 rfl) |>.add (T (3) 2 1 1 0 rfl) |>.add (T (1) 3 0 1 0 rfl) |>.add (T (-1) 3 1 1 0 rfl)
  have r_timesV : Rep k p z (timesV k) _ := (T (1) 0 0 0 0 rfl) |>.add (T (-1) 0 1 0 0 rfl)
  --> r_timesV : Rep k p z (timesV k) (1 * (p ^ 0 * z ^ 0 * derivs k p z 0 0) + -1 * (p ^ 0 * z ^ 1 * derivs k p z 0 0))
  have r_timesW : Rep k p z (timesW k) _ := (T (2) 1 0 0 0 rfl) |>.add (T (-1) 2 0 0 0 rfl)
  --> r_timesW : Rep k p z (timesW k) (2 * (p ^ 1 * z ^ 0 * derivs k p z 0 0) + -1 * (p ^ 2 * z ^ 0 * derivs k p z 0 0))
  have r_timesVW : Rep k p z (timesVW k) _ := (T (2) 1 0 0 0 rfl) |>.add (T (-2) 1 1 0 0 rfl) |>.add (T (-1) 2 0 0 0 rfl) |>.add (T (1) 2 1 0 0 rfl)
  --> r_timesVW : Rep k p z (timesVW k) (2 * (p ^ 1 * z ^ 0 * derivs k p z 0 0) + -2 * (p ^ 1 * z ^ 1 * derivs k p z 0 0) + -1 * (p ^ 2 * z ^ 0 * derivs k p z 0 0) + 1 * (p ^ 2 * z ^ 1 * derivs k p z 0 0))
  have C {x y u v} (h : Rep k p z x u) (e : ∀ b a, y b a = x b a) (e' : u = v) : Rep k p z y v := by rwa [funext₂ e, ← e']
  rcases j with _ | _ | _ | j
  --> ⊢ Rep k p z (Q 0 k) (Qop coupling (rate k) (1 - p) (1 - z) (derivs k p z) 0)
  · exact C ((((r_part01.add r_part02).add r_part10).add r_part11).add r_part20) (by simp [Q, Q0]) (by simp only [Qop, Bop]; ring)
  --> ⊢ Rep k p z (Q (0 + 1) k) (Qop coupling (rate k) (1 - p) (1 - z) (derivs k p z) (0 + 1))
  · exact C (((r_drift.mul (2 * rate k)).add (r_timesV.mul (4 * (rate k - 1)))).add (r_timesW.mul coupling)) (by simp [Q, Q1]) (by simp only [Qop, Bop]; ring)
  --> ⊢ Rep k p z (Q (0 + 1 + 1) k) (Qop coupling (rate k) (1 - p) (1 - z) (derivs k p z) (0 + 1 + 1))
  · exact C (r_timesVW.mul (1 / 2 - rate k ^ 2)) (by simp [Q, Q2]) (by simp only [Qop]; /-> ⊢ (1 / 2 - rate k ^ 2) * (2 * (p ^ 1 * z ^ 0 * derivs k p z 0 0) + -2 * (p ^ 1 * z ^ 1 * derivs k p z 0 0) + -1 * (p ^ 2 * z ^ 0 * derivs k p z 0 0) + 1 * (p ^ 2 * z ^ 1 * derivs k p z 0 0)) = (1 / 2 - rate k ^ 2) * (1 - z) * (1 - (1 - p) ^ 2) * derivs k p z 0 0 -/ ring)
  --> ⊢ Rep k p z (Q (j + 1 + 1 + 1) k) (Qop coupling (rate k) (1 - p) (1 - z) (derivs k p z) (j + 1 + 1 + 1))
  · exact C (T 1 1 0 0 0 rfl) (by simp [Q, Q3]) (by simp only [Qop]; /-> ⊢ 1 * (p ^ 1 * z ^ 0 * derivs k p z 0 0) = (1 - (1 - p)) * derivs k p z 0 0 -/ ring)

lemma arr_out (j) {b i} (h : top k b ≤ i) : arr j k b i = 0 :=
  ite_eq_right_iff.2 fun _ => (rep_Q S hk 0 0 j).1 _ _ (by omega)

lemma qv_eq (j) {x : X} (hx : Reg x) : qv j k x = exp (-(rate k * sv x)) * pval (arr j k) x := by
  have p := (geometry hx).2.1
  --> p : 0 < pv x
  have A : HasSum (fun q : ℕ × ℕ => arr j k q.1 q.2 * (pv x ^ q.2 * yv x ^ q.1)) (pval (arr j k) x) := by
    rw [pval, Finset.sum_comm, ← Finset.sum_product']
    --> ⊢ HasSum … (∑ x_1 ∈ rg LB ×ˢ rg NB, arr j k x_1.1 x_1.2 * (pv x ^ x_1.2 * yv x ^ x_1.1))
    refine hasSum_sum_of_ne_finset_zero fun q hq => ?_
    --> q : ℕ × ℕ;  hq : q ∉ rg LB ×ˢ rg NB  ⊢ arr j k q.1 q.2 * (pv x ^ q.2 * yv x ^ q.1) = 0
    rw [arr_out S hk j (not_lt.1 fun e => hq (Finset.mem_product.2 (inside S hk e))), zero_mul]
  have I : Function.Injective fun q : ℕ × ℕ => (q.1, q.1 + q.2) := fun a b e => by simp only [Prod.ext_iff] at e ⊢; /-> a b : ℕ × ℕ;  e : a.1 = b.1 ∧ a.1 + a.2 = b.1 + b.2  ⊢ a.1 = b.1 ∧ a.2 = b.2 -/ omega
  rw [← I.hasSum_iff fun q hq => by rw [arr, if_neg fun e => hq ⟨(q.1, q.2 - q.1), by simp [e]⟩, zero_mul]] at A
  --> A : HasSum ((fun q => arr j k q.1 q.2 * (pv x ^ q.2 * yv x ^ q.1)) ∘ fun q => (q.1, q.1 + q.2)) (pval (arr j k) x)
  rw [qv, (rep_Q S hk (pv x) (zv x) j).2.unique (A.congr_fun fun q => ?_)]
  --> q : ℕ × ℕ
  --> ⊢ Q j k q.1 q.2 * (pv x ^ q.2 * zv x ^ q.1) = ((fun q => arr j k q.1 q.2 * (pv x ^ q.2 * yv x ^ q.1)) ∘ fun q => (q.1, q.1 + q.2)) q
  simp only [Function.comp, arr, Nat.le_add_right, if_true, Nat.add_sub_cancel_left, yv, div_pow, pow_add]; /-> ⊢ … = Q j k q.1 q.2 * (pv x ^ q.1 * pv x ^ q.2 * (zv x ^ q.1 / pv x ^ q.1)) -/ field_simp

lemma Sy_out (j) {l i} (h : top k l ≤ i) : Sy (arr j k) l i = 0 := Finset.sum_eq_zero fun b _ => by
  --> ⊢ hilbert l b * arr j k b i = 0
  rcases le_or_gt l b with e | e
  --> e : l ≤ b
  · rw [arr_out S hk j ((top_anti S hk e).trans h), mul_zero]
  --> e : b < l
  · rw [hil_lt e, zero_mul]

lemma half_eq (j) {l i} (h : l ≤ i) (h' : i < top k l) : half j (offset k l + i) = Sy (arr j k) l i / blaschke l i * weight i := by
  simp only [half, place S hk h h', weighted, add_sub_cancel_right, inY, Sy]
  --> ⊢ (root l * ∑ x ∈ rg LB, termY j k l i (LB - 1 - x)) / blaschke l i * weight i = (∑ b ∈ rg LB, hilbert l b * arr j k b i) / blaschke l i * weight i
  rw [Finset.sum_range_reflect (termY j k l i), Finset.mul_sum]
  --> ⊢ (∑ i_1 ∈ rg LB, root l * termY j k l i i_1) / blaschke l i * weight i = …
  congr 2; refine Finset.sum_congr rfl fun b _ => ?_
  --> b : ℕ;  x✝ : b ∈ rg LB  ⊢ root l * termY j k l i b = hilbert l b * arr j k b i
  rw [termY]; split_ifs with e
  --> e : l ≤ b ∧ b ≤ i ∧ i < top k b
  --> ⊢ root l * (binom l b * monomial j (offset k b + i)) = hilbert l b * arr j k b i
  · simp only [monomial, weighted, add_sub_cancel_right, place S hk e.2.1 e.2.2, arr, if_pos e.2.1, hil_eq]; /-> ⊢ root l * (binom l b * (Q j k b (i - b) * weight b)) = root l * (binom l b * weight b) * Q j k b (i - b) -/ ring
  --> e : ¬(l ≤ b ∧ b ≤ i ∧ i < top k b)  ⊢ root l * 0 = hilbert l b * arr j k b i
  rcases (by omega : b < l ∨ ¬b ≤ i ∨ top k b ≤ i) with e | e | e
  --> e : b < l
  · simp [hil_lt e]
  --> e : ¬b ≤ i
  · simp [arr, e]
  --> e : top k b ≤ i
  · simp [arr_out S hk j e]

lemma inP_eq (j) {l n} (h : l ≤ n) : inP j k l n = Tp (arr j k) l n := by
  rw [inP, ← Finset.sum_Ico_eq_sum_range (fun i => binom n i * half j (offset k l + i)), Finset.mul_sum]
  --> ⊢ ∑ i ∈ Finset.Ico n (top k l), root n * (binom n i * half j (offset k l + i)) = Tp (arr j k) l n
  refine Finset.sum_subset_zero_on_sdiff (fun i e => (inside S hk (Finset.mem_Ico.1 e).2).2) (fun i e => ?_) fun i e => ?_
  --> i : ℕ;  e : i ∈ rg NB \ Finset.Ico n (top k l)  ⊢ hilbert n i * (Sy (arr j k) l i / blaschke l i) = 0
  · rw [Finset.mem_sdiff, Finset.mem_Ico] at e
    --> e : i ∈ rg NB ∧ ¬(n ≤ i ∧ i < top k l)
    rcases (by omega : i < n ∨ top k l ≤ i) with e | e
    --> e : i < n
    · simp [hil_lt e]
    --> e : top k l ≤ i
    · simp [Sy_out S hk j e]
  --> i : ℕ;  e : i ∈ Finset.Ico n (top k l)
  --> ⊢ root n * (binom n i * half j (offset k l + i)) = hilbert n i * (Sy (arr j k) l i / blaschke l i)
  · rw [Finset.mem_Ico] at e; rw [half_eq S hk j (by omega) e.2, hil_eq]; /-> e : n ≤ i ∧ i < top k l  ⊢ root n * (binom n i * (Sy (arr j k) l i / blaschke l i * weight i)) = root n * (binom n i * weight i) * (Sy (arr j k) l i / blaschke l i) -/ ring

lemma dot_eq {m} (h : m ≤ k) (i j) : dot i j k m = ∑ l ∈ rg LB, ∑ a ∈ rg NB, Tp (arr i k) l (l + a) * Tp (arr j m) l (l + a) := by
  refine Finset.sum_congr rfl fun l _ => ?_
  --> l : ℕ;  x✝ : l ∈ rg LB
  --> ⊢ ∑ a ∈ rg (top k l - l), normal i (offset k l + (l + a)) * normal j (offset m l + (l + a)) = …
  have h1 := (tops S hk l).2.2
  --> h1 : top k l ≤ NB
  have h2 := top_le S hk h l
  --> h2 : top k l ≤ top m l
  have hm := h.trans_lt hk
  --> hm : m < K
  simp only [← inP_eq S hk i (Nat.le_add_right _ _), ← inP_eq S hm j (Nat.le_add_right _ _)]
  --> ⊢ … = ∑ x ∈ rg NB, inP i k l (l + x) * inP j m l (l + x)
  refine Finset.sum_subset_zero_on_sdiff (Finset.range_subset_range.2 (by omega)) (fun a e => ?_) fun a e => ?_
  --> a : ℕ;  e : a ∈ rg NB \ rg (top k l - l)  ⊢ inP i k l (l + a) * inP j m l (l + a) = 0
  · simp only [Finset.mem_sdiff, Finset.mem_range] at e
    --> e : a < NB ∧ ¬a < top k l - l
    rw [inP, show top k l - (l + a) = 0 by omega]; /-> ⊢ (root (l + a) * ∑ m ∈ rg 0, binom (l + a) (l + a + m) * half i (offset k l + (l + a + m))) * inP j m l (l + a) = 0 -/ simp
  --> a : ℕ;  e : a ∈ rg (top k l - l)
  --> ⊢ normal i (offset k l + (l + a)) * normal j (offset m l + (l + a)) = inP i k l (l + a) * inP j m l (l + a)
  · rw [Finset.mem_range] at e
    --> e : a < top k l - l
    simp only [normal, short, add_sub_cancel_right, place S hk (Nat.le_add_right l a) (by omega), place S hm (Nat.le_add_right l a) (by omega)]

lemma pair {m} (h : m ≤ k) (n i j) :
    HasInt (fun x => sv x ^ n / jac x * (qv i k x * qv j m x)) (2 * π ^ 2 * (radial n k m * dot i j k m)) := by
  have hm := h.trans_lt hk
  --> hm : m < K
  refine (pval_int (u := arr i k) (v := arr j m) (fun b i e => if_neg (by omega)) (fun b i e => if_neg (by omega)) n
    (add_pos (S.pos k hk) (S.pos m hm))).ae (ae_reg.mono fun x hx => ?_) (by rw [dot_eq S hk h, radial, mul_assoc])
  --> x : X;  hx : Reg x
  --> ⊢ sv x ^ n * rexp (-((rate k + rate m) * sv x)) / jac x * (pval (arr i k) x * pval (arr j m) x) = …
  rw [qv_eq S hk i hx, qv_eq S hm j hx, add_mul, neg_add, exp_add]; /-> ⊢ sv x ^ n * (rexp (-(rate k * sv x)) * rexp (-(rate m * sv x))) / jac x * … = sv x ^ n / jac x * (rexp (-(rate k * sv x)) * pval (arr i k) x * (rexp (-(rate m * sv x)) * pval (arr j m) x)) -/ ring
end

lemma err_eq (k x) : err k x = (qv 0 k x + sv x * qv 1 k x + sv x ^ 2 * qv 2 k x) * (sv x / (4 * ‖x.1‖ * ‖x.2‖ * ‖x.1 - x.2‖)) := by
  simp only [err, resid, qv]; ring

lemma qv3 (k x) : qv 3 k x = pv x * wave k x := by simp only [qv, Qop, wave]; /-> ⊢ rexp (-(rate k * sv x)) * ((1 - (1 - pv x)) * derivs k (pv x) (zv x) 0 0) = pv x * (rexp (-(rate k * sv x)) * derivs k (pv x) (zv x) 0 0) -/ ring

theorem bounds (S : Shape) {δ ε lo hi : ℝ} (low : 40 / 3 * Numerics.variance ≤ energy + 99 / 100 * δ * Numerics.repulsion)
    (up : energy < ε * Numerics.repulsion) (h : 137 / 125 ≤ coupling - ε ∧ 0 ≤ ε ∧ 0 ≤ δ ∧ δ ≤ 1 / 100000 ∧
      coupling + δ ≤ 1 / lo ∧ 1 / hi ≤ coupling - ε ∧ 0 < hi) : Claim lo ∧ ¬Claim hi := by
  obtain ⟨h1, h2, h3, h4, h5, h6, h7⟩ := h
  --> h1 : 137 / 125 ≤ coupling - ε;  h2 : 0 ≤ ε;  h3 : 0 ≤ δ;  h4 : δ ≤ 1 / 100000
  --> h5 : coupling + δ ≤ 1 / lo;  h6 : 1 / hi ≤ coupling - ε;  h7 : 0 < hi
  have R := Res.sum K fun k hk => res_wave S hk
  --> R : Res coupling (fun x => ∑ k ∈ rg K, wave k x) fun x => ∑ k ∈ rg K, err k x
  have V : HasInt _ (2 * π ^ 2 * Numerics.variance) :=
    square_int (w := fun x => 4 * ‖x.1‖ * ‖x.2‖ / (sv x ^ 2 * pv x) * ‖x.1 - x.2‖) (f := err) (v := variancePair) fun k hk m hm => by
      --> k : ℕ;  hk : k < K;  m : ℕ;  hm : m ≤ k
      --> ⊢ HasInt (fun x => 4 * ‖x.1‖ * ‖x.2‖ / (sv x ^ 2 * pv x) * ‖x.1 - x.2‖ * (err k x * err m x)) (2 * π ^ 2 * variancePair k m)
      refine (HasInt.sum (rg 3) fun i _ => HasInt.sum (rg 3) fun j _ => pair S hk hm (2 + i + j) i j).ae (ae_reg.mono fun x hx => ?_) ?_
      --> x : X;  hx : Reg x
      --> ⊢ ∑ i ∈ rg 3, ∑ i_1 ∈ rg 3, sv x ^ (2 + i + i_1) / jac x * (qv i k x * qv i_1 m x) = …
      · obtain ⟨s, p, -⟩ := geometry hx
        --> s : 0 < sv x;  p : 0 < pv x
        obtain ⟨_, _, _⟩ := hx
        --> left✝¹ : 0 < ‖x.1‖;  left✝ : 0 < ‖x.2‖;  right✝ : 0 < ‖x.1 - x.2‖
        simp only [Finset.sum_range_succ, Finset.sum_range_zero, err_eq, jac, Nat.reduceAdd]; field_simp; ring
      --> ⊢ ∑ i ∈ rg 3, ∑ i_1 ∈ rg 3, 2 * π ^ 2 * (radial (2 + i + i_1) k m * dot i i_1 k m) = 2 * π ^ 2 * variancePair k m
      have e (j : ℕ) (s : ℝ) (e : ∀ t, value j t = normal 0 t + s * (normal 1 t + s * normal 2 t)) :
          dotValue j k m = ∑ i ∈ rg 3, ∑ j ∈ rg 3, s ^ (i + j) * dot i j k m := by
        simp only [Finset.sum_range_succ, Finset.sum_range_zero, zero_add]
        --> ⊢ dotValue j k m = s ^ 0 * dot 0 0 k m + s ^ 1 * dot 0 1 k m + s ^ 2 * dot 0 2 k m + (s ^ (1 + 0) * dot 1 0 k m + s ^ (1 + 1) * dot 1 1 k m + s ^ (1 + 2) * dot 1 2 k m) + (s ^ (2 + 0) * dot 2 0 k m + s ^ (2 + 1) * dot 2 1 k m + s ^ (2 + 2) * dot 2 2 k m)
        simp only [dot, dotValue, e, Finset.mul_sum, ← Finset.sum_add_distrib]
        exact Finset.sum_congr rfl fun _ _ => Finset.sum_congr rfl fun _ _ => by ring
      simp only [variancePair, e 0 1 (by simp [value]), e 1 (-1) (by simp [value]), e 2 2 (by simp [value]),
        Finset.sum_range_succ, Finset.sum_range_zero, Nat.reduceAdd]; ring
  --> V : HasInt (fun x => 4 * ‖x.1‖ * ‖x.2‖ / (sv x ^ 2 * pv x) * ‖x.1 - x.2‖ * (∑ k ∈ rg K, err k x) ^ 2) (2 * π ^ 2 * variance)
  have W : HasInt _ (2 * π ^ 2 * Numerics.repulsion) :=
    square_int (w := fun x => sv x ^ 2 * pv x / (4 * ‖x.1‖ * ‖x.2‖) / ‖x.1 - x.2‖) (f := wave) (v := fun k m => radial 4 k m * dot 3 3 k m)
      fun k hk m hm => (pair S hk hm 4 3 3).ae (ae_reg.mono fun x hx => by
        --> k : ℕ;  hk : k < K;  m : ℕ;  hm : m ≤ k;  x : X;  hx : Reg x
        --> ⊢ sv x ^ 4 / jac x * (qv 3 k x * qv 3 m x) = sv x ^ 2 * pv x / (4 * ‖x.1‖ * ‖x.2‖) / ‖x.1 - x.2‖ * (wave k x * wave m x)
        obtain ⟨s, p, -⟩ := geometry hx
        --> s : 0 < sv x;  p : 0 < pv x
        obtain ⟨_, _, _⟩ := hx
        --> left✝¹ : 0 < ‖x.1‖;  left✝ : 0 < ‖x.2‖;  right✝ : 0 < ‖x.1 - x.2‖
        simp only [qv3, jac]; field_simp) rfl
  --> W : HasInt (fun x => sv x ^ 2 * pv x / (4 * ‖x.1‖ * ‖x.2‖) / ‖x.1 - x.2‖ * (∑ k ∈ rg K, wave k x) ^ 2) (2 * π ^ 2 * Numerics.repulsion)
  have E : form coupling (fun x => ∑ k ∈ rg K, wave k x) (fun x => ∑ k ∈ rg K, wave k x) = 2 * π ^ 2 * energy := by
    have L {g} (hg : Adm g) : form coupling (fun x => ∑ k ∈ rg K, wave k x) g = ∑ k ∈ rg K, form coupling (wave k) g :=
      (R.2 g hg).2.symm.trans (by simp only [Finset.sum_mul]; /-> g : X → ℝ;  hg : Adm g  ⊢ ∫ (x : X), ∑ i ∈ rg K, err i x * g x = ∑ k ∈ rg K, form coupling (wave k) g -/ exact (HasInt.sum _ fun k hk => (res_wave S (Finset.mem_range.1 hk)).2 g hg).2)
    rw [L R.1, Finset.sum_congr rfl fun k hk => (form_symm _ _ _).trans (L (res_wave S (Finset.mem_range.1 hk)).1),
      sum_symm _ _ fun _ _ => form_symm _ _ _, energy, Finset.mul_sum]
    --> ⊢ ∑ k ∈ rg K, ∑ m ∈ rg (k + 1), ↑(if m = k then 1 else 2) * form coupling (wave m) (wave k) = ∑ i ∈ rg K, 2 * π ^ 2 * ∑ m ∈ rg (i + 1), ↑(if m = i then 1 else 2) * ∑ j ∈ rg 3, radial (3 + j) i m * dot j 3 i m
    refine Finset.sum_congr rfl fun k hk => ?_
    --> k : ℕ;  hk : k ∈ rg K
    --> ⊢ … = 2 * π ^ 2 * ∑ m ∈ rg (k + 1), ↑(if m = k then 1 else 2) * ∑ j ∈ rg 3, radial (3 + j) k m * dot j 3 k m
    rw [Finset.mul_sum]; refine Finset.sum_congr rfl fun m hm => ?_
    --> m : ℕ;  hm : m ∈ rg (k + 1)  ⊢ … = 2 * π ^ 2 * (↑(if m = k then 1 else 2) * …)
    rw [Finset.mem_range] at hk hm
    --> hk : k < K;  hm : m < k + 1
    rw [mul_left_comm, form_symm, ← ((res_wave S hk).2 _ (res_wave S (k := m) (by omega)).1).2, Finset.mul_sum]; congr 1
    --> ⊢ ∫ (x : X), (fun x => err k x * wave m x) x = ∑ i ∈ rg 3, 2 * π ^ 2 * (radial (3 + i) k m * dot i 3 k m)
    refine ((HasInt.sum (rg 3) fun j _ => pair S hk (m := m) (by omega) (3 + j) j 3).ae (ae_reg.mono fun x hx => ?_) rfl).2
    --> x : X;  hx : Reg x  ⊢ ∑ i ∈ rg 3, sv x ^ (3 + i) / jac x * (qv i k x * qv 3 m x) = err k x * wave m x
    obtain ⟨s, p, -⟩ := geometry hx
    --> s : 0 < sv x;  p : 0 < pv x
    obtain ⟨_, _, _⟩ := hx
    --> left✝¹ : 0 < ‖x.1‖;  left✝ : 0 < ‖x.2‖;  right✝ : 0 < ‖x.1 - x.2‖
    simp only [Finset.sum_range_succ, Finset.sum_range_zero, err_eq, qv3, jac, Nat.reduceAdd]; field_simp; /-> ⊢ 0 * 4 * ‖x.1 - x.2‖ * ‖x.1‖ * ‖x.2‖ + sv x * qv 0 k x * wave m x + sv x ^ 2 * wave m x * qv 1 k x + sv x ^ 3 * wave m x * qv 2 k x = sv x * wave m x * (qv 0 k x + sv x * qv 1 k x + sv x ^ 2 * qv 2 k x) -/ ring
  have pi2 : 0 < 2 * π ^ 2 := by positivity
  refine claims R.1 (temple R V (fun x hx => ?_) (W.le R.1.hasRep (ae_reg.mono fun x hx => ?_)) h1 h2 h3 h4
    (by linarith [mul_lt_mul_of_pos_left up pi2]) (by linarith [mul_le_mul_of_nonneg_left low pi2.le])) h5 h6 h7 <;>
    obtain ⟨s, p, t, e⟩ := geometry hx <;> have u := hx.2.2 <;> rw [e] <;> generalize 1 - pv x = τ at t
  --> x : X;  hx : Reg x;  s : 0 < sv x;  p : 0 < pv x
  --> e : 4 * ‖x.1‖ * ‖x.2‖ = sv x ^ 2 * pv x * (1 + (1 - pv x));  u : 0 < ‖x.1 - x.2‖;  τ : ℝ;  t : 0 ≤ τ
  --> ⊢ (∑ k ∈ rg K, err k x) ^ 2 * ‖x.1 - x.2‖ ≤ sv x ^ 2 * pv x * (1 + τ) / (sv x ^ 2 * pv x) * ‖x.1 - x.2‖ * (∑ k ∈ rg K, err k x) ^ 2
  · generalize ∑ k ∈ rg K, err k x = y
    --> y : ℝ  ⊢ y ^ 2 * ‖x.1 - x.2‖ ≤ sv x ^ 2 * pv x * (1 + τ) / (sv x ^ 2 * pv x) * ‖x.1 - x.2‖ * y ^ 2
    exact (le_add_of_nonneg_right (show 0 ≤ τ * y ^ 2 * ‖x.1 - x.2‖ by positivity)).trans (le_of_eq (by field_simp))
  --> x : X;  hx : Reg x;  s : 0 < sv x;  p : 0 < pv x
  --> e : 4 * ‖x.1‖ * ‖x.2‖ = sv x ^ 2 * pv x * (1 + (1 - pv x));  u : 0 < ‖x.1 - x.2‖;  τ : ℝ;  t : 0 ≤ τ
  --> ⊢ sv x ^ 2 * pv x / (sv x ^ 2 * pv x * (1 + τ)) / ‖x.1 - x.2‖ * (∑ k ∈ rg K, wave k x) ^ 2 ≤ (∑ k ∈ rg K, wave k x) ^ 2 / ‖x.1 - x.2‖
  · generalize ∑ k ∈ rg K, wave k x = y
    --> y : ℝ  ⊢ sv x ^ 2 * pv x / (sv x ^ 2 * pv x * (1 + τ)) / ‖x.1 - x.2‖ * y ^ 2 ≤ y ^ 2 / ‖x.1 - x.2‖
    exact (le_add_of_nonneg_right (show 0 ≤ τ / (1 + τ) * y ^ 2 / ‖x.1 - x.2‖ by positivity)).trans (le_of_eq (by field_simp))

end Link

end

theorem main : Facts → Claim (0.911028224077255711518281176666474377542345555403201026677390854064640566255345556622748425362387837898526836441913270865743595664676137145133885328718504681200) ∧ ¬Claim (0.911028224077255711518281176666474377542345555403201026677390854064640566255345556622748425362387837898526836441913270865743595664676137145133885328718506695053) := by
  rintro ⟨h1, h2, h3, low, up, -⟩
  --> h1 : ∀ k < Numerics.K, 0 < Numerics.rate k
  --> h2 : ∀ k < Numerics.K, ∀ b < Numerics.LB, Numerics.top k (b + 1) ≤ Numerics.top k b ∧ Numerics.top (k + 1) b ≤ Numerics.top k b ∧ Numerics.top k b ≤ Numerics.NB
  --> h3 : ∀ k < Numerics.K, ∀ b < Numerics.LB, ∀ a < Numerics.top k b - b, Numerics.kOf (Numerics.offset k b + (b + a)) = k ∧ Numerics.bOf (Numerics.offset k b + (b + a)) = b
  --> low : 40 / 3 * Numerics.variance ≤ Numerics.energy + 99 / 100 * 2426185e-159 * Numerics.repulsion
  --> up : Numerics.energy < 223e-159 * Numerics.repulsion
  exact Link.bounds ⟨h1, fun k hk b hb => by simpa only [and_assoc] using h2 k hk b hb, h3⟩ low up (by norm_num [Numerics.coupling])
```
